# Effect of the nuclear size in C₂H₇NO: bounds proved in Lean

## Problem

I want rigorous lower and upper bounds on the rise in the ground-state energy of the molecule C₂H₇NO (SMILES COCN) when its oxygen nucleus at (-0.901, 0.94, 0) is a uniformly charged ball of radius 0.0000571 bohr instead of a point, in hartree. The Hamiltonian is the nonrelativistic Coulomb one, with fixed nuclei. The Lean file below gives their positions in bohr. No other nucleus changes from a point. Each energy is the infimum over states of every spin.

## Result

The exact value is between 0 and 0.000015995700001.

## The claim in Lean 4

```lean
import Mathlib

open MeasureTheory

abbrev Space := EuclideanSpace ℝ (Fin 3)

/-- `N` quantum particles: their masses, their potential energy, and a condition on their wave function. -/
structure Particles (N : ℕ) where
  mass : Fin N → ℝ
  potential : (Fin N → Space) → ℝ
  Allowed : ((Fin N → Space) → ℝ) → Prop

def Particles.IsState {N : ℕ} (S : Particles N) (ψ : (Fin N → Space) → ℝ) : Prop :=
  ContDiff ℝ (⊤ : ℕ∞) ψ ∧ HasCompactSupport ψ ∧ S.Allowed ψ ∧ ∫ x, ψ x ^ 2 = 1

noncomputable def kinetic {N : ℕ} (mass : Fin N → ℝ) (ψ : (Fin N → Space) → ℝ)
    (x : Fin N → Space) : ℝ :=
  ∑ i, ∑ k, fderiv ℝ ψ x (Pi.single i (EuclideanSpace.single k 1)) ^ 2 / (2 * mass i)

noncomputable def Particles.energy {N : ℕ} (S : Particles N) (ψ : (Fin N → Space) → ℝ) : ℝ :=
  ∫ x, (kinetic S.mass ψ x + S.potential x * ψ x ^ 2)

noncomputable def Particles.groundEnergy {N : ℕ} (S : Particles N) : ℝ :=
  sInf (S.energy '' {ψ | S.IsState ψ})

/-- The Pauli principle for electrons, of which the first `up` have spin up and the rest spin down. -/
def Pauli {N : ℕ} (up : ℕ) (ψ : (Fin N → Space) → ℝ) : Prop :=
  ∀ i j : Fin N, i ≠ j → (i.val < up ↔ j.val < up) → ∀ x, ψ (x ∘ Equiv.swap i j) = -ψ x

/-- The Coulomb energy of electrons at `x`, among nuclei given as (charge, position). -/
noncomputable def coulomb {N : ℕ} (nuclei : List (ℝ × Space)) (x : Fin N → Space) : ℝ :=
  ∑ i, ((∑ j ∈ Finset.Iio i, 1 / ‖x i - x j‖) - (nuclei.map fun n => n.1 / ‖x i - n.2‖).sum)

/-- The Coulomb repulsion of the nuclei, with each pair counted once. -/
noncomputable def nuclearRepulsion : List (ℝ × Space) → ℝ
  | [] => 0
  | n :: rest => (rest.map fun m => n.1 * m.1 / ‖n.2 - m.2‖).sum + nuclearRepulsion rest

/-- `N` electrons, `up` of them with spin up, among fixed nuclei. -/
noncomputable def molecule (N up : ℕ) (nuclei : List (ℝ × Space)) : Particles N where
  mass _ := 1
  potential x := coulomb nuclei x + nuclearRepulsion nuclei
  Allowed := Pauli up

/-- The same particles, with a further condition on their wave function. -/
def Particles.restrict {N : ℕ} (S : Particles N) (P : ((Fin N → Space) → ℝ) → Prop) : Particles N :=
  { S with Allowed := fun ψ => S.Allowed ψ ∧ P ψ }

/-- The same particles, with `V` added to their potential energy. -/
def Particles.perturb {N : ℕ} (S : Particles N) (V : (Fin N → Space) → ℝ) : Particles N :=
  { S with potential := fun x => S.potential x + V x }

/-- The energy levels, by the min-max principle. They are counted from 0, with multiplicity. -/
noncomputable def Particles.level {N : ℕ} (S : Particles N) (k : ℕ) : ℝ :=
  sInf {E | ∃ ψ : Fin (k + 1) → (Fin N → Space) → ℝ, ∀ c : Fin (k + 1) → ℝ, ∑ a, c a ^ 2 = 1 →
    S.IsState (∑ a, c a • ψ a) ∧ S.energy (∑ a, c a • ψ a) ≤ E}

noncomputable def mean {N : ℕ} (f ψ : (Fin N → Space) → ℝ) : ℝ :=
  ∫ x, f x * ψ x ^ 2

/-- The value of `A` in the ground state, or its least value if there are several: the lower limit of
`A ψ` as the energy of `ψ` tends to the lowest. -/
noncomputable def Particles.groundValue {N : ℕ} (S : Particles N) (A : ((Fin N → Space) → ℝ) → ℝ) : ℝ :=
  sSup {a | ∃ ε > 0, ∀ ψ, S.IsState ψ → S.energy ψ ≤ S.groundEnergy + ε → a ≤ A ψ}

/-- The change in the energy of electrons at `x` when a point charge `Z` at `p` is spread evenly over a
ball of radius `a`. -/
noncomputable def spreadCharge {N : ℕ} (Z : ℝ) (p : Space) (a : ℝ) (x : Fin N → Space) : ℝ :=
  ∑ i, if ‖x i - p‖ < a then Z / ‖x i - p‖ - Z * (3 * a ^ 2 - ‖x i - p‖ ^ 2) / (2 * a ^ 3) else 0

noncomputable def nuclei : List (ℝ × Space) :=
  [(6, !₂[-3.357, -0.052, 0]), (8, !₂[-0.901, 0.94, 0]), (6, !₂[1.013, -0.947, 0]),
   (7, !₂[3.473, 0.157, 0]), (1, !₂[-3.697, -1.213, 1.684]), (1, !₂[-3.697, -1.213, -1.684]),
   (1, !₂[-4.641, 1.554, 0]), (1, !₂[0.808, -2.147, -1.69]), (1, !₂[0.808, -2.147, 1.69]),
   (1, !₂[3.689, 1.27, 1.546]), (1, !₂[3.689, 1.27, -1.546])]

noncomputable def quantity : ℝ :=
  ((molecule 34 17 nuclei).perturb (spreadCharge 8 !₂[-0.901, 0.94, 0] 0.0000571)).groundEnergy
    - (molecule 34 17 nuclei).groundEnergy

def Claim (bound : ℝ) : Prop :=
  bound ≤ quantity
```

## Numerical facts

These assertions were checked in ball arithmetic. The proof assumes them, as the proposition `Facts` about exact real numbers, with their definitions in the namespace `Numerics`. A body of `...` stands for an array in the certificate.

```python
bits = 128
# Splines in truncated powers: 0 the vector field and 1 the weight (cubic in r^2); 2 the bound for the
# other nuclei, 3+k the orbitals, and 20+4k+l the pair features (linear in r).
def sz(q: Nat) -> Nat: ...
def kn(q: Nat, k: Nat) -> Real: ...
def co(q: Nat, k: Nat) -> Real: ...
def rank(l: Nat) -> Nat: ...
def lam(l: Nat, k: Nat) -> Real: ...
def par(k: Nat) -> Real: ...
def dims(k: Nat) -> Nat: ...
def rc(i: Nat) -> Real: ...
def rbase(i: Nat) -> Real: ...
def vdat(i: Nat, k: Nat, d: Nat) -> Real: ...
def vidx(l: Nat, k: Nat, j: Nat) -> Nat: ...
def odat(l: Nat, i: Nat, k: Nat) -> Real: ...
def nuc(b: Nat, k: Nat) -> Real: ...
nc = dims(0)
nf = dims(1)
no = dims(2)
def sp(q: Nat, n: Nat, s: Real) -> Real:
    return sum(co(q, k) * (kn(q, k) - s) ** n if s < kn(q, k) else 0 for k in range(sz(q)))
def er(q: Nat, x: Real, h: Real) -> Real:
    a = x + h
    b = x - h
    return h * (abs(sum(co(q, k) if a < kn(q, k) else 0 for k in range(sz(q)))) + sum(0 if a < kn(q, k) else (abs(co(q, k)) if b < kn(q, k) else 0) for k in range(sz(q))))
def me(a: Real, e: Real, b: Real, f: Real) -> Real:
    return abs(a) * f + e * (abs(b) + f)
def up(n: Real, h: Real, m: Real, e: Real) -> Real:
    return h * (n * (abs(m) + e))
assert all(kn(q, k) <= 2.640625 ** 2 for q in range(2) for k in range(sz(q)))
assert all(kn(2, k) <= 2.640625 for k in range(sz(2)))
assert all(kn(3 + q, k) <= 2.640625 for q in range(no) for k in range(sz(3 + q)))
assert all(kn(20 + 4 * q + l, k) <= 2.640625 for l in range(4) for q in range(rank(l)) for k in range(sz(20 + 4 * q + l)))
assert all(l == 0 or lam(l, k) == 0 for l in range(4) for k in range(rank(l)))
assert 0 <= par(0) and 0 <= par(1) and 0 <= par(2)
def rf(i: Nat) -> Real:
    return 0 if i == 0 else rbase((i - 1) // 16) + (rbase((i - 1) // 16 + 1) - rbase((i - 1) // 16)) * ((i - 1) % 16) / 16
assert rf(0) == 0 and rf(nf + 1) == 2.640625 and all(rf(i) < rf(i + 1) for i in range(nf + 1))
assert rc(0) == 0 and rc(nc + 1) == 2.640625 and all(rc(i) < rc(i + 1) for i in range(nc + 1))
#GEN: enclosures as centre (..m) and radius (..e)
@table(nf + 1)
def fRm(i: Nat) -> Real:
    return (rf(i) + rf(i + 1)) / 2
@table(nf + 1)
def fRe(i: Nat) -> Real:
    return (rf(i + 1) - rf(i)) / 2
@table(nf + 1)
def fSm(i: Nat) -> Real:
    return (fRm(i) * fRm(i))
@table(nf + 1)
def fSe(i: Nat) -> Real:
    return me(fRm(i), fRe(i), fRm(i), fRe(i))
@table(nf + 1)
def fP1m(i: Nat) -> Real:
    return sp(0, 1, fSm(i))
@table(nf + 1)
def fP1e(i: Nat) -> Real:
    return er(0, fSm(i), fSe(i))
@table(nf + 1)
def fP2m(i: Nat) -> Real:
    return sp(0, 2, fSm(i))
@table(nf + 1)
def fP2e(i: Nat) -> Real:
    return up(2, fSe(i), fP1m(i), fP1e(i))
@table(nf + 1)
def fP3m(i: Nat) -> Real:
    return sp(0, 3, fSm(i))
@table(nf + 1)
def fP3e(i: Nat) -> Real:
    return up(3, fSe(i), fP2m(i), fP2e(i))
@table(nf + 1)
def fG1m(i: Nat) -> Real:
    return sp(1, 1, fSm(i))
@table(nf + 1)
def fG1e(i: Nat) -> Real:
    return er(1, fSm(i), fSe(i))
@table(nf + 1)
def fG2m(i: Nat) -> Real:
    return sp(1, 2, fSm(i))
@table(nf + 1)
def fG2e(i: Nat) -> Real:
    return up(2, fSe(i), fG1m(i), fG1e(i))
@table(nf + 1)
def fG3m(i: Nat) -> Real:
    return sp(1, 3, fSm(i))
@table(nf + 1)
def fG3e(i: Nat) -> Real:
    return up(3, fSe(i), fG2m(i), fG2e(i))
@table(nf + 1)
def fAlm(i: Nat) -> Real:
    return (((real(0.5) * fG3m(i)) + fP3m(i)) + real(0.00000025))
@table(nf + 1)
def fAle(i: Nat) -> Real:
    return ((me(real(0.5), real(0), fG3m(i), fG3e(i)) + fP3e(i)) + real(0))
@table(nf + 1)
def fAm(i: Nat) -> Real:
    return (fAlm(i) + ((real(2) * fSm(i)) * ((-real(3)) * fP2m(i))))
@table(nf + 1)
def fAe(i: Nat) -> Real:
    return (fAle(i) + me((real(2) * fSm(i)), me(real(2), real(0), fSm(i), fSe(i)), ((-real(3)) * fP2m(i)), me((-real(3)), real(0), fP2m(i), fP2e(i))))
@table(nf + 1)
def fBm(i: Nat) -> Real:
    return (fRm(i) * ((((real(12) * fSm(i)) * fP1m(i)) - (real(15) * fP2m(i))) - (real(3) * fG2m(i))))
@table(nf + 1)
def fBe(i: Nat) -> Real:
    return me(fRm(i), fRe(i), ((((real(12) * fSm(i)) * fP1m(i)) - (real(15) * fP2m(i))) - (real(3) * fG2m(i))), ((me((real(12) * fSm(i)), me(real(12), real(0), fSm(i), fSe(i)), fP1m(i), fP1e(i)) + me(real(15), real(0), fP2m(i), fP2e(i))) + me(real(3), real(0), fG2m(i), fG2e(i))))
def qm(a: Real, x: Real) -> Real:
    return (x * (real(a) - (real(0.5) * x)))
def qe(a: Real, x: Real, e: Real) -> Real:
    return me(x, e, (real(a) - (real(0.5) * x)), (real(0) + me(real(0.5), real(0), x, e)))
@table(nf + 1)
def fMm(i: Nat) -> Real:
    return sum(sum(qm(lam(l, k), sp(20 + 4 * k + l, 1, fRm(i))) for k in range(rank(l))) for l in range(4))
@table(nf + 1)
def fMe(i: Nat) -> Real:
    return sum(sum(qe(lam(l, k), sp(20 + 4 * k + l, 1, fRm(i)), er(20 + 4 * k + l, fRm(i), fRe(i))) for k in range(rank(l))) for l in range(4))
@table(nf + 1)
def fNm(i: Nat) -> Real:
    return (real(4 / 0.0000571 ** 3) * ((max((real(0.0000571) - fRm(i)), 0) * max((real(0.0000571) - fRm(i)), 0)) * (real(0.0001142) + fRm(i))))
@table(nf + 1)
def fNe(i: Nat) -> Real:
    return me(real(4 / 0.0000571 ** 3), real(0), ((max((real(0.0000571) - fRm(i)), 0) * max((real(0.0000571) - fRm(i)), 0)) * (real(0.0001142) + fRm(i))), me((max((real(0.0000571) - fRm(i)), 0) * max((real(0.0000571) - fRm(i)), 0)), me(max((real(0.0000571) - fRm(i)), 0), ((real(0) + fRe(i)) if 0 < (real(0.0000571) - fRm(i)) + (real(0) + fRe(i)) else 0), max((real(0.0000571) - fRm(i)), 0), ((real(0) + fRe(i)) if 0 < (real(0.0000571) - fRm(i)) + (real(0) + fRe(i)) else 0)), (real(0.0001142) + fRm(i)), (real(0) + fRe(i))))
@table(nf + 1)
def fCm(i: Nat) -> Real:
    return (((fRm(i) * ((sp(2, 1, fRm(i)) + fMm(i)) + real(par(0)))) - (real(8) * (fG3m(i) + fP3m(i)))) - (real(par(3)) * fNm(i)))
@table(nf + 1)
def fCe(i: Nat) -> Real:
    return ((me(fRm(i), fRe(i), ((sp(2, 1, fRm(i)) + fMm(i)) + real(par(0))), ((er(2, fRm(i), fRe(i)) + fMe(i)) + real(0))) + me(real(8), real(0), (fG3m(i) + fP3m(i)), (fG3e(i) + fP3e(i)))) + me(real(par(3)), real(0), fNm(i), fNe(i)))
@table(nf + 1)
def fXm(i: Nat) -> Real:
    return (fSm(i) * fAm(i))
@table(nf + 1)
def fXe(i: Nat) -> Real:
    return me(fSm(i), fSe(i), fAm(i), fAe(i))
@table(nf + 1)
def fYm(i: Nat) -> Real:
    return (fSm(i) * fBm(i))
@table(nf + 1)
def fYe(i: Nat) -> Real:
    return me(fSm(i), fSe(i), fBm(i), fBe(i))
@table(nf + 1, 2)
def fZm(i: Nat, l: Nat) -> Real:
    return ((fRm(i) * fCm(i)) + (real(2 * real(l)) * fAlm(i)))
@table(nf + 1, 2)
def fZe(i: Nat, l: Nat) -> Real:
    return (me(fRm(i), fRe(i), fCm(i), fCe(i)) + me(real(2 * real(l)), real(0), fAlm(i), fAle(i)))
@table(nf + 1, no)
def fOm(i: Nat, k: Nat) -> Real:
    return (max((fRm(i) - real(rf(1))), 0) * sp(3 + k, 1, fRm(i)))
@table(nf + 1, no)
def fOe(i: Nat, k: Nat) -> Real:
    return me(max((fRm(i) - real(rf(1))), 0), ((fRe(i) + real(0)) if 0 < (fRm(i) - real(rf(1))) + (fRe(i) + real(0)) else 0), sp(3 + k, 1, fRm(i)), er(3 + k, fRm(i), fRe(i)))
@table(nf + 1, no)
def fQm(i: Nat, k: Nat) -> Real:
    return (fRm(i) * fOm(i, k))
@table(nf + 1, no)
def fQe(i: Nat, k: Nat) -> Real:
    return me(fRm(i), fRe(i), fOm(i, k), fOe(i, k))
@table(nc + 1)
def cRm(i: Nat) -> Real:
    return (rc(i) + rc(i + 1)) / 2
@table(nc + 1)
def cRe(i: Nat) -> Real:
    return (rc(i + 1) - rc(i)) / 2
@table(nc + 1)
def cSm(i: Nat) -> Real:
    return (cRm(i) * cRm(i))
@table(nc + 1)
def cSe(i: Nat) -> Real:
    return me(cRm(i), cRe(i), cRm(i), cRe(i))
@table(nc + 1)
def cP1m(i: Nat) -> Real:
    return sp(0, 1, cSm(i))
@table(nc + 1)
def cP1e(i: Nat) -> Real:
    return er(0, cSm(i), cSe(i))
@table(nc + 1)
def cP2m(i: Nat) -> Real:
    return sp(0, 2, cSm(i))
@table(nc + 1)
def cP2e(i: Nat) -> Real:
    return up(2, cSe(i), cP1m(i), cP1e(i))
@table(nc + 1)
def cP3m(i: Nat) -> Real:
    return sp(0, 3, cSm(i))
@table(nc + 1)
def cP3e(i: Nat) -> Real:
    return up(3, cSe(i), cP2m(i), cP2e(i))
@table(nc + 1)
def cG1m(i: Nat) -> Real:
    return sp(1, 1, cSm(i))
@table(nc + 1)
def cG1e(i: Nat) -> Real:
    return er(1, cSm(i), cSe(i))
@table(nc + 1)
def cG2m(i: Nat) -> Real:
    return sp(1, 2, cSm(i))
@table(nc + 1)
def cG2e(i: Nat) -> Real:
    return up(2, cSe(i), cG1m(i), cG1e(i))
@table(nc + 1)
def cG3m(i: Nat) -> Real:
    return sp(1, 3, cSm(i))
@table(nc + 1)
def cG3e(i: Nat) -> Real:
    return up(3, cSe(i), cG2m(i), cG2e(i))
@table(nc + 1)
def cFm(i: Nat) -> Real:
    return (cRm(i) * cP3m(i))
@table(nc + 1)
def cFe(i: Nat) -> Real:
    return me(cRm(i), cRe(i), cP3m(i), cP3e(i))
@table(nc + 1)
def cDm(i: Nat) -> Real:
    return (cP3m(i) + ((real(2) * cSm(i)) * ((-real(3)) * cP2m(i))))
@table(nc + 1)
def cDe(i: Nat) -> Real:
    return (cP3e(i) + me((real(2) * cSm(i)), me(real(2), real(0), cSm(i), cSe(i)), ((-real(3)) * cP2m(i)), me((-real(3)), real(0), cP2m(i), cP2e(i))))
@table(nc + 1)
def cEm(i: Nat) -> Real:
    return sp(2, 1, cRm(i))
@table(nc + 1)
def cEe(i: Nat) -> Real:
    return er(2, cRm(i), cRe(i))
@table(nc + 1, 4, rank(0))
def cWm(i: Nat, l: Nat, k: Nat) -> Real:
    return sp(20 + 4 * k + l, 1, cRm(i))
@table(nc + 1, 4, rank(0))
def cWe(i: Nat, l: Nat, k: Nat) -> Real:
    return er(20 + 4 * k + l, cRm(i), cRe(i))

assert all(0 <= fAlm(i) - fAle(i) for i in range(nf + 1))
# The radial inequalities: Hardy's on the first cell, then a matrix Riccati certificate.
def VM(l: Nat, i: Nat, k: Nat, j: Nat) -> Real:
    t = (i % 16) / 16
    q = vidx(l, k, j)
    return vdat(i // 16, q, 0) + t * (vdat(i // 16, q, 1) + t * (vdat(i // 16, q, 2) + t * vdat(i // 16, q, 3)))
@table(2, nf + 2, no + 1, no + 1)
def VT(l: Nat, i: Nat, k: Nat, j: Nat) -> Real:
    return VM(l, i - 1, k, j)
def Um(l: Nat, i: Nat, k: Nat, j: Nat) -> Real:
    return (VT(l, i, k, j) + VT(l, i + 1, k, j)) * 0.5 + (VT(l, i, j, k) + VT(l, i + 1, j, k)) * 0.5
def Ue(l: Nat, i: Nat, k: Nat, j: Nat) -> Real:
    return abs(VT(l, i + 1, k, j) - VT(l, i, k, j)) * 0.5 + abs(VT(l, i + 1, j, k) - VT(l, i, j, k)) * 0.5
def Mm(l: Nat, m: Nat, i: Nat, k: Nat, j: Nat) -> Real:
    return (fXm(i) if j == m + 1 else Um(l, i, m, j) + (fYm(i) if j == m else 0)) if k == m + 1 else (0 if j == m + 1 else (VT(l, i + 1, k, j) - VT(l, i, k, j)) / (rf(i + 1) - rf(i)) + (sum(fQm(i, t) * Um(l, i, t, j) for t in range(m)) + (fZm(i, l) if j == m else 0) if k == m else 0))
def Me(l: Nat, m: Nat, i: Nat, k: Nat, j: Nat) -> Real:
    return (fXe(i) if j == m + 1 else Ue(l, i, m, j) + (fYe(i) if j == m else 0)) if k == m + 1 else (0 if j == m + 1 else 0 + (sum(me(fQm(i, t), fQe(i, t), Um(l, i, t, j), Ue(l, i, t, j)) for t in range(m)) + (fZe(i, l) if j == m else 0) if k == m else 0))
def mo(l: Nat) -> Nat:
    return no if l == 0 else 0
def om(l: Nat, i: Nat, k: Nat) -> Real:
    return odat(l, (i - 1) // 16, k)
assert 0 < fAm(0) - fAe(0) and rf(1) * (abs(fBm(0) + 2 * par(4)) + fBe(0)) ** 2 <= 4 * (fAm(0) - fAe(0)) * (fCm(0) - fCe(0) + 2 * par(4))
assert all(par(4) * rf(1) ** 2 <= VT(l, 1, mo(l), mo(l)) for l in range(2))
assert all(psd(mo(l) + 1, lambda k, j: (real(1) if k == j and k < mo(l) else 0) - VT(l, nf + 1, k, j)) for l in range(2))
assert all(all(0 < om(l, i + 1, k) for k in range(mo(l) + 2)) and psd(mo(l) + 2, lambda k, j: Mm(l, mo(l), i + 1, k, j) - (sum((Me(l, mo(l), i + 1, k, t) + Me(l, mo(l), i + 1, t, k)) * om(l, i + 1, t) for t in range(mo(l) + 2)) / (2 * om(l, i + 1, k)) if k == j else 0)) for l in range(2) for i in range(nf))
@table(no)
def nb(k: Nat) -> Real:
    return sum((rf(i + 1) - rf(i)) * (abs(fOm(i, k)) + fOe(i, k)) ** 2 for i in range(nf + 1))
cst = 34 * (par(0) + par(1) + 0.004624) + 578 * par(2) + sum(lam(l, k) ** 2 for l in range(4) for k in range(rank(l))) / 2
assert all(0 < nb(k) for k in range(no))
assert 0 < par(3) and show((cst + 2 * sum(nb(k) for k in range(no))) / par(3)) < 0.0000159957
# Pairs of electrons.
assert all(0 < cG3m(i) - cG3e(i) + 0.000001 and abs(cFm(i)) + cFe(i) <= (cG3m(i) - cG3e(i) + 0.000001) * (2.640625 - rc(i + 1)) for i in range(nc + 1))
def cub(a: Real, b: Real, c: Real, d: Real, t: Real, h: Real) -> Real:
    u = c + d * t
    v = b + u * t
    return a + v * t + h * max(v + (u + d * t) * t + h * max(u + 2 * (d * t) + h * max(d, 0), 0), 0)
def sm(c: Real, a: Real, b: Real) -> Real:
    return sqrt(a) * c if 0 < c else sqrt(b) * c
def okp(n: Nat, t: Real, h: Real, g: Real, p: Real, x: Real, z: Real, y: Real, a: Real, b: Real, c: Real, d: Real, w: Real) -> Nat:
    return 0 if n == 0 else (1 if sm(cub(a, b, c, d, t, h), x + (t + h) * y, w + t * z) <= g + p * (t * z / (x + t * z)) else (okp(n - 1, t + h * 0.5, h * 0.5, g, p, x, z, y, a, b, c, d, w) if okp(n - 1, t, h * 0.5, g, p, x, z, y, a, b, c, d, w) == 1 else 0))
def sec(i: Nat, j: Nat) -> Real:
    q = (cFm(j) - cFm(i)) / (cRm(j) - cRm(i))
    return q - (cRe(i) * (abs(cDm(i) - q) + cDe(i)) + cRe(j) * (abs(cDm(j) - q) + cDe(j))) / (rc(j) - rc(i + 1))
def slo(i: Nat, j: Nat) -> Real:
    return min(cDm(i) - cDe(i), cDm(j) - cDe(j)) if j <= i + 1 else sec(i, j)
def Km(i: Nat, j: Nat, l: Nat) -> Real:
    return sum(cWm(i, l, k) * cWm(j, l, k) for k in range(rank(l)))
def sl1(q: Nat, x: Real, h: Real) -> Real:
    return sum(co(q, k) if x + h <= kn(q, k) else 0 for k in range(sz(q)))
def sl2(q: Nat, x: Real, h: Real) -> Real:
    return h * sum(0 if x + h <= kn(q, k) else (abs(co(q, k)) if x - h < kn(q, k) else 0) for k in range(sz(q)))
@table(nc + 1, 4, rank(0))
def cW1(i: Nat, l: Nat, k: Nat) -> Real:
    return sl1(20 + 4 * k + l, cRm(i), cRe(i))
@table(nc + 1, 4, rank(0))
def cW2(i: Nat, l: Nat, k: Nat) -> Real:
    return sl2(20 + 4 * k + l, cRm(i), cRe(i))
def Ke(i: Nat, j: Nat, l: Nat) -> Real:
    return cRe(i) * abs(sum(cW1(i, l, k) * cWm(j, l, k) for k in range(rank(l)))) + cRe(j) * abs(sum(cWm(i, l, k) * cW1(j, l, k) for k in range(rank(l)))) + cRe(i) * cRe(j) * abs(sum(cW1(i, l, k) * cW1(j, l, k) for k in range(rank(l))))
def pairok(i: Nat, j: Nat) -> Nat:
    p = (cP3m(i) - cP3e(i) + (cP3m(j) - cP3e(j))) / 2
    q = min(slo(i, j), p)
    b = Km(i, j, 1)
    c = Km(i, j, 2)
    d = Km(i, j, 3)
    return okp(30, 0, 2, cG3m(i) - cG3e(i) + (cG3m(j) - cG3e(j)) + 0.000002 + q, p - q, (rc(j + 1) - rc(i)) ** 2, 2 * rc(i) * rc(j), 2 * rc(i + 1) * rc(j + 1), Km(i, j, 0) + b + c + d + sum(Ke(i, j, l) for l in range(4)) - par(2), -b - 3 * c - 6 * d, 1.5 * c + 7.5 * d, -2.5 * d, max(rc(j) - rc(i + 1), 0) ** 2)
assert all(pairok(i, j) == 1 for j in range(nc + 1) for i in range(j + 1))
# The other nuclei, relative to the oxygen.
assert nuc(0, 0) == -2456 and nuc(0, 1) == -992 and nuc(0, 2) == 0 and nuc(0, 3) == 6 and nuc(1, 0) == 1914 and nuc(1, 1) == -1887 and nuc(1, 2) == 0 and nuc(1, 3) == 6 and nuc(2, 0) == 4374 and nuc(2, 1) == -783 and nuc(2, 2) == 0 and nuc(2, 3) == 7 and nuc(3, 0) == -2796 and nuc(3, 1) == -2153 and nuc(3, 2) == 1684 and nuc(3, 3) == 1 and nuc(4, 0) == -2796 and nuc(4, 1) == -2153 and nuc(4, 2) == -1684 and nuc(4, 3) == 1 and nuc(5, 0) == -3740 and nuc(5, 1) == 614 and nuc(5, 2) == 0 and nuc(5, 3) == 1 and nuc(6, 0) == 1709 and nuc(6, 1) == -3087 and nuc(6, 2) == -1690 and nuc(6, 3) == 1 and nuc(7, 0) == 1709 and nuc(7, 1) == -3087 and nuc(7, 2) == 1690 and nuc(7, 3) == 1 and nuc(8, 0) == 4590 and nuc(8, 1) == 330 and nuc(8, 2) == 1546 and nuc(8, 3) == 1 and nuc(9, 0) == 4590 and nuc(9, 1) == 330 and nuc(9, 2) == -1546 and nuc(9, 3) == 1
@table(10)
def ell(b: Nat) -> Real:
    return sqrt((nuc(b, 0) * 0.001) ** 2 + (nuc(b, 1) * 0.001) ** 2 + (nuc(b, 2) * 0.001) ** 2)
assert all(2.640625 < ell(b) for b in range(10))
def ext1(i: Nat, d: Real, t: Real, e: Real) -> Real:
    a = 1 / sqrt((d - rc(i)) ** 2 + 2 * rc(i + 1) * max(d - t + e, 0))
    b = 1 / sqrt((d - rc(i + 1)) ** 2 + 2 * rc(i) * max(d - t - e, 0))
    u = (a + b) / 2
    v = (b - a) / 2
    w = cFm(i) * (t - cRm(i))
    x = w * (u * u) - cG3m(i)
    return x * u - me(x, me(w, me(cFm(i), cFe(i), t - cRm(i), e + cRe(i)), u * u, me(u, v, u, v)) + cG3e(i), u, v)
def oke(n: Nat, i: Nat, x: Real, y: Real, z: Real, a: Real, b: Real, c: Real) -> Nat:
    return 0 if n == 0 else (1 if me(x, a, x, a) + me(y, b, y, b) + me(z, c, z, c) < abs(1 - (x * x + y * y + z * z)) or cEm(i) + cEe(i) - par(1) <= sum(nuc(k, 3) * ext1(i, ell(k), (nuc(k, 0) * x + nuc(k, 1) * y + nuc(k, 2) * z) * 0.001, (abs(nuc(k, 0)) * a + abs(nuc(k, 1)) * b + abs(nuc(k, 2)) * c) * 0.001) for k in range(10)) else ((oke(n - 1, i, x, y, z + c / 2, a, b, c / 2) if oke(n - 1, i, x, y, z - c / 2, a, b, c / 2) == 1 else 0) if 4 * a < c else ((oke(n - 1, i, x, y + b / 2, z, a, b / 2, c) if oke(n - 1, i, x, y - b / 2, z, a, b / 2, c) == 1 else 0) if a < b else (oke(n - 1, i, x + a / 2, y, z, a / 2, b, c) if oke(n - 1, i, x - a / 2, y, z, a / 2, b, c) == 1 else 0))))
assert all(oke(60, i, 0, 0, 0, 1, 1, 1) == 1 for i in range(nc + 1))
assert all(cW2(i, l, k) == 0 for i in range(nc + 1) for l in range(4) for k in range(rank(l)))
```

The certificate's arrays, by value or by size: sz: 140; kn: 140 × 630; co: 140 × 630; rank = [30, 29, 30, 30]; lam: 4 × 40; par = [0.07, 0.12, 0.0025, 191693682.70509574, 1533549461.640766]; dims = [3028, 339216, 6]; rc: 3030; rbase: 21203; vdat: 21202 × 29 × 4; vidx: 2 × 7 × 7; odat: 2 × 21201 × 8; nuc: 10 × 4.

The calls to `show` printed:

```text
[1.599558756210361160319056e-5 +/- 3.23e-30]
```

## Proof

Comments that start with `-->` or `/->` are Lean's own output: what is new in the first goal and its hypotheses before the next tactic, apart from very long entries. In them, … is a subterm that hasn't changed since that goal or hypothesis was last shown.

```lean
open MeasureTheory
noncomputable section
open Set Function
abbrev Sp := Metric.sphere (0:Space) 1
def σS : Measure Sp := (volume : Measure Space).toSphere
instance : IsFiniteMeasure σS := by unfold σS; infer_instance
def AS : ℝ := σS.real univ
lemma AS_pos : 0 < AS := by
  unfold AS σS
  rw [Measure.toSphere_real_apply_univ]
  apply mul_pos (by simp)
  exact ENNReal.toReal_pos (Metric.measure_ball_pos _ _ one_pos).ne' measure_ball_lt_top.ne
lemma sint {f : Sp → ℝ} (h : Continuous f) : Integrable f σS :=
  h.integrable_of_hasCompactSupport (.of_compactSpace _)
macro "si" : term => `(sint (by fun_prop))
lemma nrm {r : ℝ} (h : 0 < r) (n : Sp) : ‖r • n.1‖ = r := by simp [norm_smul, h.le]
lemma polar {f : Space → ℝ} (hf : Integrable f) :
    IntegrableOn (fun r : ℝ => r^2 * ∫ n, f (r • n.1) ∂σS) (Ioi 0) ∧
    ∫ x, f x = ∫ r in Ioi (0:ℝ), r^2 * ∫ n, f (r • n.1) ∂σS := …  -- left out, as it's proved elsewhere
lemma cutoff {f : ℝ → ℝ} {R : ℝ} (hR : 0 < R) (h : ∀ r, R < r → f r = 0) :
    ∫ r in Ioi 0, f r = ∫ r in 0..R, f r := by
  rw [intervalIntegral.integral_of_le hR.le]
  exact setIntegral_eq_of_subset_of_forall_diff_eq_zero measurableSet_Ioi Ioc_subset_Ioi_self
    fun r hr => h r (by grind)
lemma radcs {χ : ℝ → ℝ} {R : ℝ} (h : ∀ r, R < r → χ r = 0) : HasCompactSupport fun y : Space => χ ‖y‖ :=
  .intro (isCompact_closedBall 0 R) fun x hx => h _ (by simpa using hx)
lemma polar2 {χ : ℝ → ℝ} {R : ℝ} (hR : 0 < R) (hc : Continuous χ) (h : ∀ r, R < r → χ r = 0)
    {u : Space → ℝ} (hu : Continuous u) :
    ∫ y, χ ‖y‖ * u y = ∫ r in 0..R, r^2 * χ r * ∫ n, u (r • n.1) ∂σS := by
  rw [(polar (f := fun y => χ ‖y‖ * u y) (Continuous.integrable_of_hasCompactSupport (by fun_prop) (radcs h).mul_right)).2,
    ← cutoff hR (fun r hr => by simp [h r hr])]
  --> ⊢ ∫ (r : ℝ) in Ioi 0, r ^ 2 * ∫ (n : ↑Sp), χ ‖r • ↑n‖ * u (r • ↑n) ∂σS = ∫ (r : ℝ) in Ioi 0, …
  refine setIntegral_congr_fun measurableSet_Ioi fun r hr => ?_
  --> r : ℝ;  hr : r ∈ Ioi 0
  --> ⊢ r ^ 2 * ∫ (n : ↑Sp), χ ‖r • ↑n‖ * u (r • ↑n) ∂σS = r ^ 2 * χ r * ∫ (n : ↑Sp), u (r • ↑n) ∂σS
  simp only [nrm hr, integral_const_mul, mul_assoc]
lemma sinv (L : Space ≃ₗᵢ[ℝ] Space) {u : Space → ℝ} (hu : Continuous u) :
    ∫ n, u (L n.1) ∂σS = ∫ n, u n.1 ∂σS := …  -- left out, as it's proved elsewhere
@[fun_prop] lemma scont {f : ℝ → Sp → ℝ} (h : Continuous fun p : ℝ × Sp => f p.1 p.2) : Continuous fun r => ∫ n, f r n ∂σS := by
  simpa using continuous_parametric_integral_of_continuous (μ := σS) (f := f) h isCompact_univ
lemma sder {f g : ℝ → Sp → ℝ} (h : ∀ r n, HasDerivAt (f · n) (g r n) r) (hf : ∀ r, Continuous (f r))
    (hg : Continuous fun p : ℝ × Sp => g p.1 p.2) (r : ℝ) : HasDerivAt (fun r => ∫ n, f r n ∂σS) (∫ n, g r n ∂σS) r := …  -- left out, as it's proved elsewhere
def ee (k : Fin 3) : Space := EuclideanSpace.single k 1
def KK (k : Fin 3) (x : Space) : Space := x (k+1) • ee (k+2) - x (k+2) • ee (k+1)
@[fun_prop] lemma KKc (k) : Continuous (KK k) := by unfold KK; fun_prop
lemma nsq (x : Space) : ‖x‖^2 = x 0^2 + x 1^2 + x 2^2 := by simp [EuclideanSpace.norm_sq_eq, Fin.sum_univ_three]
lemma nsq1 (x : Sp) : x.1 0^2 + x.1 1^2 + x.1 2^2 = 1 := by rw [← nsq]; simp
lemma vexp (x : Space) : x = ∑ k, x k • ee k := by
  ext k; fin_cases k <;> simp [Fin.sum_univ_three, ee]
lemma lexp (l : Space →L[ℝ] ℝ) (x : Space) : l x = ∑ k, x k * l (ee k) := by
  conv_lhs => rw [vexp x]
  simp
lemma sibp {u : Space → ℝ} (hu : ContDiff ℝ 1 u) (k) : ∫ n, fderiv ℝ u n.1 (KK k n.1) ∂σS = 0 := by
  have c0 := hu.continuous
  --> c0 : Continuous u
  have c1 := hu.continuous_fderiv one_ne_zero
  --> c1 : Continuous (fderiv ℝ u)
  let ρ (t : ℝ) (x : Space) := x + Real.sin t • KK k x + (1 - Real.cos t) • KK k (KK k x)
  have a t : ∫ n, u (ρ t n.1) ∂σS = ∫ n, u n.1 ∂σS := by
    let L : Space →ₗᵢ[ℝ] Space := ⟨⟨⟨ρ t, fun x y => by ext j; simp [ρ, KK]; ring⟩, fun c x => by ext j; simp [ρ, KK]; ring⟩, fun x => by
      --> x : Space  ⊢ ‖{ toFun := ρ t, map_add' := ⋯, map_smul' := ⋯ } x‖ = ‖x‖
      change ‖ρ t x‖ = _
      --> ⊢ ‖ρ t x‖ = ‖x‖
      rw [← sq_eq_sq₀ (norm_nonneg _) (norm_nonneg _), nsq, nsq]
      --> ⊢ (ρ t x).ofLp 0 ^ 2 + (ρ t x).ofLp 1 ^ 2 + (ρ t x).ofLp 2 ^ 2 = x.ofLp 0 ^ 2 + x.ofLp 1 ^ 2 + x.ofLp 2 ^ 2
      have := Real.sin_sq_add_cos_sq t
      --> this : Real.sin t ^ 2 + Real.cos t ^ 2 = 1
      fin_cases k <;> simp [ρ, KK, ee] <;> grind⟩
    exact sinv (L.toLinearIsometryEquiv rfl) c0
  have b := sder (f := fun t n => u (ρ t n.1)) (g := fun t n => fderiv ℝ u (ρ t n.1) (Real.cos t • KK k n.1 + (- - Real.sin t) • KK k (KK k n.1)))
    (fun t n => (hu.differentiable one_ne_zero _).hasFDerivAt.comp_hasDerivAt t
      ((((Real.hasDerivAt_sin t).smul_const _).const_add _).add (((Real.hasDerivAt_cos t).const_sub 1).smul_const _)))
    (by unfold ρ; fun_prop) (by unfold ρ; fun_prop) 0
  --> b : HasDerivAt (fun r => ∫ (n : ↑Sp), u (ρ r ↑n) ∂σS) (∫ (n : ↑Sp), (fderiv ℝ u (ρ 0 ↑n)) (Real.cos 0 • KK k ↑n + - -Real.sin 0 • KK k (KK k ↑n)) ∂σS) 0
  simp only [a] at b
  --> b : HasDerivAt (fun r => ∫ (n : ↑Sp), u ↑n ∂σS) … 0
  simpa [ρ] using b.unique (hasDerivAt_const _ _)
section
open MvPolynomial
abbrev Po := MvPolynomial (Fin 3) ℝ
def ev (p : Po) (x : Space) : ℝ := eval (fun i => x i) p
lemma evd (p : Po) : ContDiff ℝ 1 (ev p) := by
  unfold ev
  induction p using MvPolynomial.induction_on <;> simp only [map_add, map_mul, eval_C, eval_X] <;> fun_prop
@[fun_prop] lemma evc (p : Po) : Continuous (ev p) := (evd p).continuous
lemma evf (p : Po) (x k) : fderiv ℝ (ev p) x (ee k) = ev (pderiv k p) x := …  -- left out, as it's proved elsewhere
def LP (k : Fin 3) (p : Po) : Po := X (k+1) * pderiv (k+2) p - X (k+2) * pderiv (k+1) p
def Lam (p : Po) : Po := -∑ k, LP k (LP k p)
lemma evL (p x k) : fderiv ℝ (ev p) x (KK k x) = ev (LP k p) x := by simp [KK, evf, LP, ev]
lemma ibp2 {u : Space → ℝ} (hu : ContDiff ℝ 1 u) (p) :
    ∑ k, ∫ n, fderiv ℝ u n.1 (KK k n.1) * ev (LP k p) n.1 ∂σS = ∫ n, u n.1 * ev (Lam p) n.1 ∂σS := by
  have c0 := hu.continuous
  --> c0 : Continuous u
  have c1 := hu.continuous_fderiv one_ne_zero
  --> c1 : Continuous (fderiv ℝ u)
  have e x : u x * ev (Lam p) x = ∑ k, -(u x * ev (LP k (LP k p)) x) := by simp [Lam, ev, Finset.mul_sum]
  simp only [e]
  --> ⊢ … = ∫ (n : ↑Sp), ∑ k, -(u ↑n * ev (LP k (LP k p)) ↑n) ∂σS
  rw [integral_finset_sum _ fun _ _ => si]
  --> ⊢ … = ∑ i, ∫ (a : ↑Sp), -(u ↑a * ev (LP i (LP i p)) ↑a) ∂σS
  refine Finset.sum_congr rfl fun k _ => ?_
  --> k : Fin 3;  x✝ : k ∈ Finset.univ
  --> ⊢ ∫ (n : ↑Sp), (fderiv ℝ u ↑n) (KK k ↑n) * ev (LP k p) ↑n ∂σS = ∫ (a : ↑Sp), -(u ↑a * ev (LP k (LP k p)) ↑a) ∂σS
  have := sibp (hu.mul (evd (LP k p))) k
  --> this : ∫ (n : ↑Sp), (fderiv ℝ (fun x => u x * ev (LP k p) x) ↑n) (KK k ↑n) ∂σS = 0
  simp [fderiv_fun_mul (hu.differentiable one_ne_zero _) ((evd _).differentiable one_ne_zero _), evL] at this
  --> this : ∫ (n : ↑Sp), u ↑n * ev (LP k (LP k p)) ↑n + ev (LP k p) ↑n * (fderiv ℝ u ↑n) (KK k ↑n) ∂σS = 0
  rw [integral_add si si] at this
  --> this : ∫ (a : ↑Sp), u ↑a * ev (LP k (LP k p)) ↑a ∂σS + ∫ (a : ↑Sp), ev (LP k p) ↑a * (fderiv ℝ u ↑a) (KK k ↑a) ∂σS = 0
  simp only [mul_comm (ev _ _)] at this
  --> this : … + ∫ (a : ↑Sp), (fderiv ℝ u ↑a) (KK k ↑a) * ev (LP k p) ↑a ∂σS = 0
  rw [integral_neg]; /-> ⊢ ∫ (n : ↑Sp), (fderiv ℝ u ↑n) (KK k ↑n) * ev (LP k p) ↑n ∂σS = -∫ (a : ↑Sp), u ↑a * ev (LP k (LP k p)) ↑a ∂σS -/ linarith
lemma pcomm (i j) (p : Po) : pderiv i (pderiv j p) = pderiv j (pderiv i p) := …  -- left out, as it's much like another proof
lemma Lamh {p : Po} {n : ℕ} (h : p.IsHomogeneous n) (x : Sp) :
    ev (Lam p) x = n*(n+1) * ev p x - ev (∑ k, pderiv k (pderiv k p)) x := by
  have e := h.sum_X_mul_pderiv
  --> e : ∑ i, X i * (pderiv i) p = n • p
  have f k := congrArg (fun q => ev (pderiv k q) x) e
  --> f : ∀ (k : Fin 3), ev ((pderiv k) (∑ i, X i * (pderiv i) p)) ↑x = ev ((pderiv k) (n • p)) ↑x
  simp only [map_nsmul] at f
  --> f : ∀ (k : Fin 3), ev ((pderiv k) (∑ i, X i * (pderiv i) p)) ↑x = ev (n • (pderiv k) p) ↑x
  have g := congrArg (fun q => ev q x) e
  --> g : ev (∑ i, X i * (pderiv i) p) ↑x = ev (n • p) ↑x
  have f0 := f 0; have f1 := f 1; have f2 := f 2
  --> f0 : ev ((pderiv 0) (∑ i, X i * (pderiv i) p)) ↑x = ev (n • (pderiv 0) p) ↑x
  --> f1 : ev ((pderiv 1) (∑ i, X i * (pderiv i) p)) ↑x = ev (n • (pderiv 1) p) ↑x
  --> f2 : ev ((pderiv 2) (∑ i, X i * (pderiv i) p)) ↑x = ev (n • (pderiv 2) p) ↑x
  have := nsq1 x
  --> this : (↑x).ofLp 0 ^ 2 + (↑x).ofLp 1 ^ 2 + (↑x).ofLp 2 ^ 2 = 1
  clear e f
  simp [Lam, LP, ev, Fin.sum_univ_three, pcomm 1 0, pcomm 2 0, pcomm 2 1] at *
  --> g : (↑x).ofLp 0 * (MvPolynomial.eval fun i => (↑x).ofLp i) ((pderiv 0) p) + (↑x).ofLp 1 * (MvPolynomial.eval fun i => (↑x).ofLp i) ((pderiv 1) p) + (↑x).ofLp 2 * (MvPolynomial.eval fun i => (↑x).ofLp i) ((pderiv 2) p) = ↑n * (MvPolynomial.eval fun i => (↑x).ofLp i) p
  --> f0 : (↑x).ofLp 0 * (MvPolynomial.eval fun i => (↑x).ofLp i) ((pderiv 0) ((pderiv 0) p)) + (MvPolynomial.eval fun i => (↑x).ofLp i) ((pderiv 0) p) + (↑x).ofLp 1 * (MvPolynomial.eval fun i => (↑x).ofLp i) ((pderiv 0) ((pderiv 1) p)) + (↑x).ofLp 2 * (MvPolynomial.eval fun i => (↑x).ofLp i) ((pderiv 0) ((pderiv 2) p)) = ↑n * (MvPolynomial.eval fun i => (↑x).ofLp i) ((pderiv 0) p)
  --> f1 : (↑x).ofLp 0 * (MvPolynomial.eval fun i => (↑x).ofLp i) ((pderiv 0) ((pderiv 1) p)) + ((↑x).ofLp 1 * (MvPolynomial.eval fun i => (↑x).ofLp i) ((pderiv 1) ((pderiv 1) p)) + (MvPolynomial.eval fun i => (↑x).ofLp i) ((pderiv 1) p)) + (↑x).ofLp 2 * (MvPolynomial.eval fun i => (↑x).ofLp i) ((pderiv 1) ((pderiv 2) p)) = ↑n * (MvPolynomial.eval fun i => (↑x).ofLp i) ((pderiv 1) p)
  --> f2 : (↑x).ofLp 0 * (MvPolynomial.eval fun i => (↑x).ofLp i) ((pderiv 0) ((pderiv 2) p)) + (↑x).ofLp 1 * (MvPolynomial.eval fun i => (↑x).ofLp i) ((pderiv 1) ((pderiv 2) p)) + ((↑x).ofLp 2 * (MvPolynomial.eval fun i => (↑x).ofLp i) ((pderiv 2) ((pderiv 2) p)) + (MvPolynomial.eval fun i => (↑x).ofLp i) ((pderiv 2) p)) = ↑n * (MvPolynomial.eval fun i => (↑x).ofLp i) ((pderiv 2) p)
  --> ⊢ (long)
  linear_combination x.1 0*f0 + x.1 1*f1 + x.1 2*f2 + (n+1)*g - this * (eval (fun i => x.1 i) (pderiv 0 (pderiv 0 p)) + eval (fun i => x.1 i) (pderiv 1 (pderiv 1 p)) + eval (fun i => x.1 i) (pderiv 2 (pderiv 2 p)))
def EV (x : Space) : Po →ₗ[ℝ] ℝ := ⟨⟨(ev · x), by simp [ev]⟩, by simp [ev]⟩
def EL (x : Space) : Po →ₗ[ℝ] ℝ := ⟨⟨fun p => ev (Lam p) x, by intros; simp [ev, Lam, LP, Fin.sum_univ_three]; ring⟩, by intros; simp [ev, Lam, LP, Fin.sum_univ_three]; /-> m✝ : ℝ;  x✝ : Po  ⊢ (long) -/ ring⟩
def Eig (k : ℕ) : Submodule ℝ Po where
  carrier := {p | (∀ x : Sp, EL x p = k*(k+1) * EV x p) ∧ (k = 0 → ∀ x y : Sp, EV x p = EV y p)}
  zero_mem' := by simp
  add_mem' a b := ⟨fun x => by simp only [map_add, a.1, b.1]; ring, fun h x y => by simp only [map_add, a.2 h x y, b.2 h x y]⟩
  smul_mem' c p a := ⟨fun x => by simp only [map_smul, a.1, smul_eq_mul]; ring, fun h x y => by simp only [map_smul, a.2 h x y]⟩
def Dec (n : ℕ) (p : Po) := ∃ h : ℕ → Po, (∀ k, h k ∈ Eig k) ∧ ∀ x : Sp, EV x p = ∑ k ∈ Finset.range n, EV x (h k)
lemma Dec.step {n p q} (h : Dec n p) (hq : q ∈ Eig n) : Dec (n+1) (p+q) := by
  obtain ⟨h, a, b⟩ := h
  --> h : ℕ → Po;  a : ∀ (k : ℕ), h k ∈ Eig k
  --> b : ∀ (x : ↑Sp), (EV ↑x) p = ∑ k ∈ Finset.range n, (EV ↑x) (h k)
  refine ⟨fun k => if k = n then q else h k, by grind, fun x => ?_⟩
  --> x : ↑Sp
  --> ⊢ (EV ↑x) (p + q) = ∑ k ∈ Finset.range (n + 1), (EV ↑x) ((fun k => if k = n then q else h k) k)
  simp [Finset.sum_range_succ, b]
  --> ⊢ ∑ k ∈ Finset.range n, (EV ↑x) (h k) = ∑ x_1 ∈ Finset.range n, (EV ↑x) (if x_1 = n then q else h x_1)
  exact Finset.sum_congr rfl (by grind)
lemma Dec.mono {n m p} (h : Dec n p) (l : n ≤ m) : Dec m p := by
  induction l with
  --> ⊢ Dec n p
  | refl => exact h
  --> a✝ : n.le m✝;  i : Dec m✝ p  ⊢ Dec m✝.succ p
  | step _ i => simpa using i.step (zero_mem _)
lemma dech (n : ℕ) : ∀ p : Po, p.IsHomogeneous n → Dec (n+1) p := by
  induction n using Nat.strong_induction_on with | _ n ih => ?_
  --> ih : ∀ m < n, ∀ (p : Po), IsHomogeneous p m → Dec (m + 1) p
  intro p hp
  --> p : Po;  hp : IsHomogeneous p n
  by_cases h0 : n = 0
  --> h0 : n = 0
  · subst h0
    --> ih : ∀ m < 0, ∀ (p : Po), IsHomogeneous p m → Dec (m + 1) p;  hp : IsHomogeneous p 0  ⊢ Dec (0 + 1) p
    rw [← totalDegree_zero_iff_isHomogeneous, totalDegree_eq_zero_iff_eq_C] at hp
    --> hp : p = C (coeff 0 p)
    have : Dec 0 0 := ⟨0, by simp, by simp⟩
    simpa using this.step (q := p) (by rw [hp]; /-> ⊢ C (coeff 0 p) ∈ Eig 0 -/ constructor <;> simp [EL, EV, ev, Lam, LP])
  --> h0 : ¬n = 0
  obtain ⟨h, a, b⟩ := (ih (n-1-1) (by omega) (∑ k, pderiv k (pderiv k p)) (IsHomogeneous.sum _ _ _ fun k _ => hp.pderiv.pderiv)).mono (m := n) (by omega)
  --> h : ℕ → Po;  a : ∀ (k : ℕ), h k ∈ Eig k
  --> b : ∀ (x : ↑Sp), (EV ↑x) (∑ k, (pderiv k) ((pderiv k) p)) = ∑ k ∈ Finset.range n, (EV ↑x) (h k)
  let c (k : ℕ) : ℝ := (n*(n+1) - k*(k+1) : ℝ)⁻¹
  have : Dec n (∑ k ∈ Finset.range n, c k • h k) := ⟨fun k => c k • h k, fun k => Submodule.smul_mem _ _ (a k), by simp⟩
  simpa using this.step (q := p - ∑ k ∈ Finset.range n, c k • h k) ⟨fun x => by
    --> x : ↑Sp
    --> ⊢ (EL ↑x) (p - ∑ k ∈ Finset.range n, c k • h k) = ↑n * (↑n + 1) * (EV ↑x) (p - ∑ k ∈ Finset.range n, c k • h k)
    have e : EL x p = n*(n+1) * EV x p - EV x _ := Lamh hp x
    --> e : (EL ↑x) p = ↑n * (↑n + 1) * (EV ↑x) p - (EV ↑x) (∑ k, (pderiv k) ((pderiv k) p))
    rw [map_sub, map_sub, e, b, map_sum, map_sum, mul_sub, sub_sub, ← Finset.sum_add_distrib, Finset.mul_sum]
    --> ⊢ ↑n * (↑n + 1) * (EV ↑x) p - ∑ x_1 ∈ Finset.range n, ((EV ↑x) (h x_1) + (EL ↑x) (c x_1 • h x_1)) = ↑n * (↑n + 1) * (EV ↑x) p - ∑ i ∈ Finset.range n, ↑n * (↑n + 1) * (EV ↑x) (c i • h i)
    congr 1
    --> ⊢ ∑ x_1 ∈ Finset.range n, ((EV ↑x) (h x_1) + (EL ↑x) (c x_1 • h x_1)) = ∑ i ∈ Finset.range n, ↑n * (↑n + 1) * (EV ↑x) (c i • h i)
    refine Finset.sum_congr rfl fun k hk => ?_
    --> k : ℕ;  hk : k ∈ Finset.range n
    --> ⊢ (EV ↑x) (h k) + (EL ↑x) (c k • h k) = ↑n * (↑n + 1) * (EV ↑x) (c k • h k)
    have : (k:ℝ) < n := by simpa using hk
    have : (n*(n+1) - k*(k+1) : ℝ) ≠ 0 := by nlinarith [k.cast_nonneg (α := ℝ)]
    simp only [map_smul, (a k).1, c, smul_eq_mul]; field_simp; ring, fun h => absurd h h0⟩
lemma decall (p : Po) : ∃ n, Dec n p := by
  induction p using MvPolynomial.induction_on' with
  --> u : Fin 3 →₀ ℕ;  a : ℝ  ⊢ ∃ n, Dec n ((monomial u) a)
  | monomial u a => exact ⟨_, dech _ _ (isHomogeneous_monomial a rfl)⟩
  | add p q a b =>
    --> p q : MvPolynomial (Fin 3) ℝ;  a : ∃ n, Dec n p;  b : ∃ n, Dec n q  ⊢ ∃ n, Dec n (p + q)
    obtain ⟨n, a⟩ := a; obtain ⟨m, b⟩ := b
    --> n : ℕ;  a : Dec n p;  m : ℕ;  b : Dec m q
    obtain ⟨f, a, a'⟩ := a.mono (le_max_left n m)
    --> f : ℕ → Po;  a : ∀ (k : ℕ), f k ∈ Eig k
    --> a' : ∀ (x : ↑Sp), (EV ↑x) p = ∑ k ∈ Finset.range (max n m), (EV ↑x) (f k)
    obtain ⟨g, b, b'⟩ := b.mono (le_max_right n m)
    --> g : ℕ → Po;  b : ∀ (k : ℕ), g k ∈ Eig k
    --> b' : ∀ (x : ↑Sp), (EV ↑x) q = ∑ k ∈ Finset.range (max n m), (EV ↑x) (g k)
    exact ⟨max n m, f+g, fun k => add_mem (a k) (b k), fun x => by simp [a', b', Finset.sum_add_distrib]⟩
lemma sqexp {u : Sp → ℝ} (hu : Continuous u) (h : ℕ → Po) (t : ℕ → ℝ) (s : Finset ℕ) :
    ∫ n, (u n - ∑ i ∈ s, t i * ev (h i) n.1)^2 ∂σS = ∫ n, u n^2 ∂σS +
      ∑ i ∈ s, (∑ j ∈ s, t i * t j * ∫ n, ev (h i) n.1 * ev (h j) n.1 ∂σS - 2 * t i * ∫ n, u n * ev (h i) n.1 ∂σS) := by
  have e n : (u n - ∑ i ∈ s, t i * ev (h i) n.1)^2 = u n^2 + ∑ i ∈ s, (∑ j ∈ s, t i * t j * (ev (h i) n.1 * ev (h j) n.1) - 2 * t i * (u n * ev (h i) n.1)) := by
    simp only [mul_mul_mul_comm (t _) (t _), mul_mul_mul_comm 2 (t _), Finset.sum_sub_distrib, ← Finset.mul_sum, ← Finset.sum_mul]; /-> ⊢ … = u n ^ 2 + ((∑ i ∈ s, t i * ev (h i) ↑n) * ∑ i ∈ s, t i * ev (h i) ↑n - 2 * u n * ∑ i ∈ s, t i * ev (h i) ↑n) -/ ring
  simp only [e]
  --> ⊢ ∫ (n : ↑Sp), u n ^ 2 + ∑ i ∈ s, (∑ j ∈ s, t i * t j * (ev (h i) ↑n * ev (h j) ↑n) - 2 * t i * (u n * ev (h i) ↑n)) ∂σS = …
  rw [integral_add si si, integral_finset_sum _ fun _ _ => si]
  --> ⊢ ∫ (a : ↑Sp), u a ^ 2 ∂σS + ∑ i ∈ s, ∫ (a : ↑Sp), ∑ j ∈ s, t i * t j * (ev (h i) ↑a * ev (h j) ↑a) - 2 * t i * (u a * ev (h i) ↑a) ∂σS = …
  congr 1; refine Finset.sum_congr rfl fun i _ => ?_
  --> i : ℕ;  x✝ : i ∈ s
  --> ⊢ ∫ (a : ↑Sp), ∑ j ∈ s, t i * t j * (ev (h i) ↑a * ev (h j) ↑a) - 2 * t i * (u a * ev (h i) ↑a) ∂σS = ∑ j ∈ s, t i * t j * ∫ (n : ↑Sp), ev (h i) ↑n * ev (h j) ↑n ∂σS - 2 * t i * ∫ (n : ↑Sp), u n * ev (h i) ↑n ∂σS
  rw [integral_sub si si, integral_finset_sum _ fun _ _ => si]
  --> ⊢ ∑ i_1 ∈ s, ∫ (a : ↑Sp), t i * t i_1 * (ev (h i) ↑a * ev (h i_1) ↑a) ∂σS - ∫ (a : ↑Sp), 2 * t i * (u a * ev (h i) ↑a) ∂σS = …
  simp only [integral_const_mul]
lemma gap1 {u : Space → ℝ} (hu : ContDiff ℝ 1 u) (h0 : ∫ n, u n.1 ∂σS = 0) (p : Po) :
    ∫ n, u n.1^2 ∂σS ≤ (∑ k, ∫ n, fderiv ℝ u n.1 (KK k n.1)^2 ∂σS)/2 + ∫ n, (u n.1 - ev p n.1)^2 ∂σS := by
  have c0 := hu.continuous
  --> c0 : Continuous u
  have c1 := hu.continuous_fderiv one_ne_zero
  --> c1 : Continuous (fderiv ℝ u)
  obtain ⟨m, h, a, b⟩ := decall p
  --> m : ℕ;  h : ℕ → Po;  a : ∀ (k : ℕ), h k ∈ Eig k
  --> b : ∀ (x : ↑Sp), (EV ↑x) p = ∑ k ∈ Finset.range m, (EV ↑x) (h k)
  have ib {u : Space → ℝ} (hu : ContDiff ℝ 1 u) (i : ℕ) := (ibp2 hu (h i)).trans (show _ = i*(i+1) * ∫ n, u n.1 * ev (h i) n.1 ∂σS by
    rw [← integral_const_mul]; congr 1; ext x
    --> x : ↑Sp  ⊢ u ↑x * ev (Lam (h i)) ↑x = ↑i * (↑i + 1) * (u ↑x * ev (h i) ↑x)
    rw [show ev (Lam (h i)) x = _ * ev (h i) x from (a i).1 x]; /-> ⊢ u ↑x * (↑i * (↑i + 1) * ev (h i) ↑x) = ↑i * (↑i + 1) * (u ↑x * ev (h i) ↑x) -/ ring)
  --> ib : ∀ {u : Space → ℝ}, ContDiff ℝ 1 u → ∀ (i : ℕ), ∑ k, ∫ (n : ↑Sp), (fderiv ℝ u ↑n) (KK k ↑n) * ev (LP k (h i)) ↑n ∂σS = ↑i * (↑i + 1) * ∫ (n : ↑Sp), u ↑n * ev (h i) ↑n ∂σS
  have ic i j := ib (evd (h i)) j
  --> ic : ∀ (i j : ℕ), ∑ k, ∫ (n : ↑Sp), (fderiv ℝ (ev (h i)) ↑n) (KK k ↑n) * ev (LP k (h j)) ↑n ∂σS = ↑j * (↑j + 1) * ∫ (n : ↑Sp), ev (h i) ↑n * ev (h j) ↑n ∂σS
  simp only [evL] at ic
  --> ic : ∀ (i j : ℕ), ∑ x, ∫ (n : ↑Sp), ev (LP x (h i)) ↑n * ev (LP x (h j)) ↑n ∂σS = …
  have o i j (n : j ≠ i) : ∫ n, ev (h i) n.1 * ev (h j) n.1 ∂σS = 0 := by
    have y := ic j i
    --> y : ∑ x, ∫ (n : ↑Sp), ev (LP x (h j)) ↑n * ev (LP x (h i)) ↑n ∂σS = ↑i * (↑i + 1) * ∫ (n : ↑Sp), ev (h j) ↑n * ev (h i) ↑n ∂σS
    simp only [mul_comm (ev (h j) _), mul_comm (ev (LP _ (h j)) _)] at y
    --> y : ∑ x, ∫ (n : ↑Sp), ev (LP x (h i)) ↑n * ev (LP x (h j)) ↑n ∂σS = ↑i * (↑i + 1) * ∫ (n : ↑Sp), ev (h i) ↑n * ev (h j) ↑n ∂σS
    rw [ic] at y
    --> y : ↑j * (↑j + 1) * … = ↑i * (↑i + 1) * ∫ (n : ↑Sp), ev (h i) ↑n * ev (h j) ↑n ∂σS
    refine (mul_eq_mul_right_iff.1 y).resolve_left fun e => n ?_
    --> e : ↑j * (↑j + 1) = ↑i * (↑i + 1)  ⊢ j = i
    have : j*(j+1) = i*(i+1) := by exact_mod_cast e
    nlinarith
  let t (i : ℕ) : ℝ := 2/(i*(i+1))
  have A := sqexp (u := fun n => u n.1) (by fun_prop) h (fun _ => 1) (.range m)
  --> A : ∫ (n : ↑Sp), (u ↑n - ∑ i ∈ Finset.range m, 1 * ev (h i) ↑n) ^ 2 ∂σS = ∫ (n : ↑Sp), u ↑n ^ 2 ∂σS + ∑ i ∈ Finset.range m, (∑ j ∈ Finset.range m, 1 * 1 * ∫ (n : ↑Sp), ev (h i) ↑n * ev (h j) ↑n ∂σS - 2 * 1 * ∫ (n : ↑Sp), u ↑n * ev (h i) ↑n ∂σS)
  have b' : ∀ x : Sp, ev p x = ∑ k ∈ .range m, ev (h k) x := b
  simp only [one_mul, ← b'] at A
  --> A : ∫ (n : ↑Sp), (u ↑n - ev p ↑n) ^ 2 ∂σS = ∫ (n : ↑Sp), u ↑n ^ 2 ∂σS + ∑ x ∈ Finset.range m, (∑ x_1 ∈ Finset.range m, ∫ (n : ↑Sp), ev (h x) ↑n * ev (h x_1) ↑n ∂σS - 2 * 1 * ∫ (n : ↑Sp), u ↑n * ev (h x) ↑n ∂σS)
  have B := Finset.sum_nonneg (s := .univ) fun k _ => (integral_nonneg fun n => sq_nonneg _).trans_eq
    (sqexp (u := fun n => fderiv ℝ u n.1 (KK k n.1)) (by fun_prop) (fun i => LP k (h i)) t (.range m))
  --> B : 0 ≤ ∑ i, (∫ (n : ↑Sp), (fderiv ℝ u ↑n) (KK i ↑n) ^ 2 ∂σS + ∑ i_1 ∈ Finset.range m, (∑ j ∈ Finset.range m, t i_1 * t j * ∫ (n : ↑Sp), ev (LP i (h i_1)) ↑n * ev (LP i (h j)) ↑n ∂σS - 2 * t i_1 * ∫ (n : ↑Sp), (fderiv ℝ u ↑n) (KK i ↑n) * ev (LP i (h i_1)) ↑n ∂σS))
  rw [Finset.sum_add_distrib, Finset.sum_comm] at B
  --> B : 0 ≤ ∑ x, ∫ (n : ↑Sp), (fderiv ℝ u ↑n) (KK x ↑n) ^ 2 ∂σS + ∑ y ∈ Finset.range m, ∑ x, (∑ j ∈ Finset.range m, t y * t j * ∫ (n : ↑Sp), ev (LP x (h y)) ↑n * ev (LP x (h j)) ↑n ∂σS - 2 * t y * ∫ (n : ↑Sp), (fderiv ℝ u ↑n) (KK x ↑n) * ev (LP x (h y)) ↑n ∂σS)
  have key {a b c d e : ℝ} (h : 0 ≤ a + b) (h' : e = c + d) (l : b ≤ 2*d) : c ≤ a/2 + e := by linarith
  apply key B A
  --> ⊢ ∑ y ∈ Finset.range m, ∑ x, (∑ j ∈ Finset.range m, t y * t j * ∫ (n : ↑Sp), ev (LP x (h y)) ↑n * ev (LP x (h j)) ↑n ∂σS - 2 * t y * ∫ (n : ↑Sp), (fderiv ℝ u ↑n) (KK x ↑n) * ev (LP x (h y)) ↑n ∂σS) ≤ 2 * ∑ x ∈ Finset.range m, (∑ x_1 ∈ Finset.range m, ∫ (n : ↑Sp), ev (h x) ↑n * ev (h x_1) ↑n ∂σS - 2 * 1 * ∫ (n : ↑Sp), u ↑n * ev (h x) ↑n ∂σS)
  rw [Finset.mul_sum]
  --> ⊢ … ≤ ∑ i ∈ Finset.range m, 2 * (∑ x ∈ Finset.range m, ∫ (n : ↑Sp), ev (h i) ↑n * ev (h x) ↑n ∂σS - 2 * 1 * ∫ (n : ↑Sp), u ↑n * ev (h i) ↑n ∂σS)
  refine Finset.sum_le_sum fun i hi => ?_
  --> i : ℕ;  hi : i ∈ Finset.range m
  --> ⊢ ∑ x, (∑ j ∈ Finset.range m, t i * t j * ∫ (n : ↑Sp), ev (LP x (h i)) ↑n * ev (LP x (h j)) ↑n ∂σS - 2 * t i * ∫ (n : ↑Sp), (fderiv ℝ u ↑n) (KK x ↑n) * ev (LP x (h i)) ↑n ∂σS) ≤ …
  rw [Finset.sum_sub_distrib, Finset.sum_comm]
  --> ⊢ ∑ y ∈ Finset.range m, ∑ x, t i * t y * ∫ (n : ↑Sp), ev (LP x (h i)) ↑n * ev (LP x (h y)) ↑n ∂σS - ∑ x, … ≤ …
  simp only [← Finset.mul_sum, ic, ib hu]
  --> ⊢ ∑ x ∈ Finset.range m, t i * t x * (↑x * (↑x + 1) * …) - 2 * t i * (↑i * (↑i + 1) * ∫ (n : ↑Sp), u ↑n * ev (h i) ↑n ∂σS) ≤ 2 * (∑ x ∈ Finset.range m, ∫ (n : ↑Sp), ev (h i) ↑n * ev (h x) ↑n ∂σS - …)
  rw [Finset.sum_eq_single_of_mem i hi (fun j _ n => by simp [o i j n]), Finset.sum_eq_single_of_mem i hi (fun j _ n => o i j n)]
  --> ⊢ t i * t i * (↑i * (↑i + 1) * ∫ (n : ↑Sp), ev (h i) ↑n * ev (h i) ↑n ∂σS) - … ≤ 2 * (∫ (n : ↑Sp), ev (h i) ↑n * ev (h i) ↑n ∂σS - …)
  have P : 0 ≤ ∫ n, ev (h i) n.1 * ev (h i) n.1 ∂σS := integral_nonneg fun _ => mul_self_nonneg _
  by_cases z : i = 0
  --> z : i = 0
  · have e (x : Sp) : ev (h i) x = ev (h i) (ee 0) := (a i).2 z x ⟨ee 0, by simp [ee]⟩
    have : ∫ n, u n.1 * ev (h i) n.1 ∂σS = 0 := by simp only [e, integral_mul_const, h0, zero_mul]
    rw [this, show t i = 0 by simp [t, z]]; /-> ⊢ 0 * 0 * … - 2 * 0 * (↑i * (↑i + 1) * 0) ≤ 2 * (… - 2 * 1 * 0) -/ linarith
  --> z : ¬i = 0
  · have l : (1:ℝ) ≤ i := by exact_mod_cast Nat.pos_of_ne_zero z
    have e : t i * (i*(i+1)) = 2 := by unfold t; /-> ⊢ 2 / (↑i * (↑i + 1)) * (↑i * (↑i + 1)) = 2 -/ field_simp
    have l : t i ≤ 1 := (div_le_one (by positivity)).2 (by nlinarith only [l])
    linear_combination (t i * (∫ n, ev (h i) n.1 * ev (h i) n.1 ∂σS) - 2 * ∫ n, u n.1 * ev (h i) n.1 ∂σS) * e + 2 * mul_le_mul_of_nonneg_right l P
lemma gap {u : Space → ℝ} (hu : ContDiff ℝ 1 u) (h0 : ∫ n, u n.1 ∂σS = 0) :
    ∫ n, u n.1^2 ∂σS ≤ (∑ k, ∫ n, fderiv ℝ u n.1 (KK k n.1)^2 ∂σS)/2 := by
  have c0 := hu.continuous
  --> c0 : Continuous u
  have := AS_pos
  --> this : 0 < AS
  refine le_of_forall_pos_le_add fun ε hε => ?_
  --> ε : ℝ;  hε : 0 < ε
  --> ⊢ ∫ (n : ↑Sp), u ↑n ^ 2 ∂σS ≤ (∑ k, ∫ (n : ↑Sp), (fderiv ℝ u ↑n) (KK k ↑n) ^ 2 ∂σS) / 2 + ε
  let φ : Po →ₐ[ℝ] C(Sp, ℝ) := aeval fun i => ⟨fun x => x.1 i, by fun_prop⟩
  have e p x : φ p x = ev p x.1 := by
    induction p using MvPolynomial.induction_on <;> simp_all [ev, φ]
  obtain ⟨⟨_, p, rfl⟩, h⟩ := ContinuousMap.exists_mem_subalgebra_near_continuous_of_separatesPoints φ.range (fun x y n => by
    --> x y : ↑Sp;  n : x ≠ y  ⊢ ∃ f ∈ (fun f => ⇑f) '' ↑φ.range, f x ≠ f y
    obtain ⟨i, hi⟩ : ∃ i, x.1 i ≠ y.1 i := by contrapose! n; ext i; /-> n : ∀ (i : Fin 3), (↑x).ofLp i = (↑y).ofLp i;  i : Fin 3  ⊢ (↑x).ofLp i = (↑y).ofLp i -/ exact n i
    exact ⟨_, ⟨φ (X i), ⟨_, rfl⟩, rfl⟩, by simpa [e, ev]⟩) (fun x => u x.1) (by fun_prop) √(ε/AS) (by positivity)
  --> p : Po;  h : ∀ (x : ↑Sp), ‖↑⟨φ.toRingHom p, ⋯⟩ x - u ↑x‖ < √(ε / AS)
  refine (gap1 hu h0 p).trans (add_le_add le_rfl ((integral_mono si (integrable_const (ε/AS)) fun x => ?_).trans ?_))
  --> x : ↑Sp  ⊢ (u ↑x - ev p ↑x) ^ 2 ≤ ε / AS
  · have h : |φ p x - u x| < _ := h x
    --> h : |(φ p) x - u ↑x| < √(ε / AS)
    rw [e, abs_sub_comm, Real.lt_sqrt (abs_nonneg _), sq_abs] at h; /-> h : (u ↑x - ev p ↑x) ^ 2 < ε / AS -/ exact h.le
  --> ⊢ ∫ (x : ↑Sp), ε / AS ∂σS ≤ ε
  · rw [integral_const]; /-> ⊢ σS.real univ • (ε / AS) ≤ ε -/ exact (mul_div_cancel₀ ε this.ne').le
end
def Rad (R : ℝ) (a b c : ℝ → ℝ) (m : ℕ) (χ : ℕ → ℝ → ℝ) := ∀ u v : ℝ → ℝ, Continuous u → Continuous v → (∀ r, HasDerivAt u (v r) r) →
  0 ≤ (∫ r in 0..R, a r * v r^2 + b r * (u r * v r) + c r * u r^2) + ∑ k ∈ .range m, (∫ r in 0..R, r^2 * χ k r * u r)^2
lemma ssplit {u v : Sp → ℝ} (hu : Continuous u) (hv : Continuous v) (a b c U V : ℝ) (h : ∫ n, u n - U ∂σS = 0) (h' : ∫ n, v n - V ∂σS = 0) :
    ∫ n, a * v n^2 + b * (u n * v n) + c * u n^2 ∂σS = AS * (a*V^2 + b*(U*V) + c*U^2) + ∫ n, a * (v n-V)^2 + b * ((u n-U) * (v n-V)) + c * (u n-U)^2 ∂σS := by
  trans ∫ n, (a*V^2 + b*(U*V) + c*U^2) + (a * (v n-V)^2 + b * ((u n-U) * (v n-V)) + c * (u n-U)^2) + (2*a*V+b*U)*(v n-V) + (2*c*U+b*V)*(u n-U) ∂σS
  --> ⊢ … = ∫ (n : ↑Sp), a * V ^ 2 + b * (U * V) + c * U ^ 2 + (… + c * (u n - U) ^ 2) + (2 * a * V + b * U) * (v n - V) + (2 * c * U + b * V) * (u n - U) ∂σS
  · congr 1; ext; /-> x✝ : ↑Sp  ⊢ a * v x✝ ^ 2 + b * (u x✝ * v x✝) + c * u x✝ ^ 2 = a * V ^ 2 + b * (U * V) + c * U ^ 2 + (a * (v x✝ - V) ^ 2 + b * ((u x✝ - U) * (v x✝ - V)) + c * (u x✝ - U) ^ 2) + (2 * a * V + b * U) * (v x✝ - V) + (2 * c * U + b * V) * (u x✝ - U) -/ ring
  --> ⊢ ∫ (n : ↑Sp), a * V ^ 2 + b * (U * V) + c * U ^ 2 + (… + c * (u n - U) ^ 2) + (2 * a * V + b * U) * (v n - V) + (2 * c * U + b * V) * (u n - U) ∂σS = AS * (a * V ^ 2 + b * (U * V) + c * U ^ 2) + ∫ (n : ↑Sp), a * (v n - V) ^ 2 + b * ((u n - U) * (v n - V)) + c * (u n - U) ^ 2 ∂σS
  rw [integral_add si si, integral_add si si, integral_add si si]
  --> ⊢ ∫ (a_1 : ↑Sp), a * V ^ 2 + b * (U * V) + c * U ^ 2 ∂σS + ∫ (a_1 : ↑Sp), a * (v a_1 - V) ^ 2 + b * ((u a_1 - U) * (v a_1 - V)) + c * (u a_1 - U) ^ 2 ∂σS + ∫ (a_1 : ↑Sp), (2 * a * V + b * U) * (v a_1 - V) ∂σS + ∫ (a : ↑Sp), (2 * c * U + b * V) * (u a - U) ∂σS = …
  simp only [integral_const_mul, h, h']; /-> ⊢ … + (2 * a * V + b * U) * 0 + (2 * c * U + b * V) * 0 = … + ∫ (a_1 : ↑Sp), a * (v a_1 - V) ^ 2 + b * ((u a_1 - U) * (v a_1 - V)) + c * (u a_1 - U) ^ 2 ∂σS -/ simp [AS]
lemma onebody {R : ℝ} {a b c α : ℝ → ℝ} {m χ} (hR : 0 < R) (ca : Continuous a) (cb : Continuous b) (cc : Continuous c)
    (cα : Continuous α) (cχ : ∀ k, Continuous (χ k)) (zχ : ∀ k < m, ∀ r, R < r → χ k r = 0) (pα : ∀ r ∈ Ioc 0 R, 0 ≤ α r)
    (h0 : Rad R a b c m χ) (h1 : Rad R a b (fun r => c r + 2*α r) 0 χ) {u H : Space → ℝ} (hu : ContDiff ℝ 1 u)
    (ho : ∀ y, R < ‖y‖ → 0 ≤ H y)
    (hi : ∀ r ∈ Ioc 0 R, ∀ n : Sp, a r * fderiv ℝ u (r • n.1) n.1^2 + b r * (u (r • n.1) * fderiv ℝ u (r • n.1) n.1) + c r * u (r • n.1)^2
      + α r * (r^2 * (∑ k, fderiv ℝ u (r • n.1) (ee k)^2 - fderiv ℝ u (r • n.1) n.1^2)) ≤ r^2 * H (r • n.1))
    (cH : ∀ r > (0:ℝ), Continuous fun n : Sp => H (r • n.1)) (iH : Integrable H) :
    0 ≤ (∫ y, H y) + ∑ k ∈ .range m, (∫ y, χ k ‖y‖ * u y)^2 / AS := by
  have c0 := hu.continuous
  --> c0 : Continuous u
  have c1 := hu.continuous_fderiv one_ne_zero
  --> c1 : Continuous (fderiv ℝ u)
  have pA := AS_pos
  --> pA : 0 < AS
  let U (r : ℝ) := (∫ n, u (r • n.1) ∂σS)/AS
  let v (r : ℝ) (n : Sp) := fderiv ℝ u (r • n.1) n.1
  let V (r : ℝ) := (∫ n, v r n ∂σS)/AS
  have cU : Continuous U := (scont (by fun_prop)).div_const _
  have cV : Continuous V := (scont (by fun_prop)).div_const _
  have d (r : ℝ) (n : Sp) : HasDerivAt (fun r : ℝ => u (r • n.1)) (v r n) r :=
    (hu.differentiable one_ne_zero _).hasFDerivAt.comp_hasDerivAt r (by simpa using (hasDerivAt_id r).smul_const n.1)
  have D r : HasDerivAt U (V r) r := (sder d (by fun_prop) (by fun_prop) r).div_const _
  have z {f : Sp → ℝ} (h : Continuous f) : ∫ n, f n - (∫ n, f n ∂σS)/AS ∂σS = 0 := by
    rw [integral_sub si si, integral_const]; /-> ⊢ ∫ (a : ↑Sp), f a ∂σS - σS.real univ • ((∫ (n : ↑Sp), f n ∂σS) / AS) = 0 -/ exact sub_eq_zero.2 (mul_div_cancel₀ _ pA.ne').symm
  let W (r : ℝ) (n : Sp) := a r * (v r n-V r)^2 + b r * ((u (r • n.1)-U r) * (v r n-V r)) + (c r + 2*α r) * (u (r • n.1)-U r)^2
  have cW : Continuous fun p : ℝ × Sp => W p.1 p.2 := by unfold W v; /-> ⊢ Continuous fun p => a p.1 * ((fderiv ℝ u (p.1 • ↑p.2)) ↑p.2 - V p.1) ^ 2 + b p.1 * ((u (p.1 • ↑p.2) - U p.1) * ((fderiv ℝ u (p.1 • ↑p.2)) ↑p.2 - V p.1)) + (c p.1 + 2 * α p.1) * (u (p.1 • ↑p.2) - U p.1) ^ 2 -/ fun_prop
  have cW' := scont cW
  --> cW' : Continuous fun r => ∫ (n : ↑Sp), W r n ∂σS
  have A : 0 ≤ ∫ r in Ioc 0 R, ∫ n, W r n ∂σS := by
    rw [integral_integral_swap]
    --> ⊢ 0 ≤ ∫ (y : ↑Sp), ∫ (x : ℝ) in Ioc 0 R, W x y ∂σS
    · refine integral_nonneg fun n => ?_
      --> n : ↑Sp  ⊢ 0 n ≤ ∫ (x : ℝ) in Ioc 0 R, W x n
      have := h1 (fun r => u (r • n.1) - U r) (fun r => v r n - V r) (by fun_prop) (by fun_prop) fun r => (d r n).sub (D r)
      --> this : 0 ≤ (∫ (r : ℝ) in 0..R, a r * (v r n - V r) ^ 2 + b r * ((u (r • ↑n) - U r) * (v r n - V r)) + (fun r => c r + 2 * α r) r * (u (r • ↑n) - U r) ^ 2) + ∑ k ∈ Finset.range 0, (∫ (r : ℝ) in 0..R, r ^ 2 * χ k r * (u (r • ↑n) - U r)) ^ 2
      rwa [intervalIntegral.integral_of_le hR.le, Finset.sum_range_zero, add_zero] at this
    --> ⊢ Integrable (uncurry W) ((volume.restrict (Ioc 0 R)).prod σS)
    · rw [Measure.restrict_prod_eq_prod_univ]
      --> ⊢ Integrable (uncurry W) ((volume.prod σS).restrict (Ioc 0 R ×ˢ univ))
      exact (cW.continuousOn.integrableOn_compact (isCompact_Icc.prod isCompact_univ)).mono_set (prod_mono Ioc_subset_Icc_self le_rfl)
  have B := mul_nonneg pA.le (h0 U V cU cV D)
  --> B : 0 ≤ AS * ((∫ (r : ℝ) in 0..R, a r * V r ^ 2 + b r * (U r * V r) + c r * U r ^ 2) + ∑ k ∈ Finset.range m, (∫ (r : ℝ) in 0..R, r ^ 2 * χ k r * U r) ^ 2)
  rw [intervalIntegral.integral_of_le hR.le, mul_add, Finset.mul_sum] at B
  --> B : 0 ≤ AS * ∫ (x : ℝ) in Ioc 0 R, a x * V x ^ 2 + b x * (U x * V x) + c x * U x ^ 2 ∂volume + ∑ i ∈ Finset.range m, AS * (∫ (r : ℝ) in 0..R, r ^ 2 * χ i r * U r) ^ 2
  obtain ⟨I, P⟩ := polar iH
  --> I : IntegrableOn (fun r => r ^ 2 * ∫ (n : ↑Sp), H (r • ↑n) ∂σS) (Ioi 0) volume
  --> P : ∫ (x : Space), H x = ∫ (r : ℝ) in Ioi 0, r ^ 2 * ∫ (n : ↑Sp), H (r • ↑n) ∂σS
  have C : ∫ r in Ioc 0 R, AS * (a r * V r^2 + b r * (U r * V r) + c r * U r^2) + ∫ n, W r n ∂σS ≤ ∫ y, H y := by
    rw [P, ← Ioc_union_Ioi_eq_Ioi hR.le, setIntegral_union Ioc_disjoint_Ioi_same measurableSet_Ioi (I.mono_set Ioc_subset_Ioi_self) (I.mono_set (Ioi_subset_Ioi hR.le))]
    --> ⊢ … ≤ (∫ (x : ℝ) in Ioc 0 R, x ^ 2 * ∫ (n : ↑Sp), H (x • ↑n) ∂σS) + ∫ (x : ℝ) in Ioi R, x ^ 2 * ∫ (n : ↑Sp), H (x • ↑n) ∂σS
    refine le_add_of_le_of_nonneg (setIntegral_mono_on (Continuous.integrableOn_Ioc (.add (by fun_prop) cW')) (I.mono_set Ioc_subset_Ioi_self) measurableSet_Ioc fun r hr => ?_)
      (setIntegral_nonneg measurableSet_Ioi fun r hr => mul_nonneg (sq_nonneg _) (integral_nonneg fun n => ho _ (by rwa [nrm (hR.trans hr)])))
    --> r : ℝ;  hr : r ∈ Ioc 0 R  ⊢ … ≤ r ^ 2 * ∫ (n : ↑Sp), H (r • ↑n) ∂σS
    rw [← integral_const_mul]
    --> ⊢ … ≤ ∫ (a : ↑Sp), r ^ 2 * H (r • ↑a) ∂σS
    refine le_trans ?_ (integral_mono si ((sint (cH r hr.1)).const_mul _) (hi r hr))
    --> ⊢ … ≤ ∫ (x : ↑Sp), a r * (fderiv ℝ u (r • ↑x)) ↑x ^ 2 + b r * (u (r • ↑x) * (fderiv ℝ u (r • ↑x)) ↑x) + c r * u (r • ↑x) ^ 2 + α r * (r ^ 2 * (∑ k, (fderiv ℝ u (r • ↑x)) (ee k) ^ 2 - (fderiv ℝ u (r • ↑x)) ↑x ^ 2)) ∂σS
    have g := gap (u := fun y => u (r • y) - U r) (by fun_prop) (z (by fun_prop))
    --> g : ∫ (n : ↑Sp), (u (r • ↑n) - U r) ^ 2 ∂σS ≤ (∑ k, ∫ (n : ↑Sp), (fderiv ℝ (fun y => u (r • y) - U r) ↑n) (KK k ↑n) ^ 2 ∂σS) / 2
    simp only [fderiv_sub_const, fderiv_comp_smul, ContinuousLinearMap.smul_apply, smul_eq_mul] at g
    --> g : … ≤ (∑ x, ∫ (n : ↑Sp), (r * (fderiv ℝ u (r • ↑n)) (KK x ↑n)) ^ 2 ∂σS) / 2
    rw [← integral_finset_sum _ fun _ _ => si] at g
    --> g : … ≤ (∫ (a : ↑Sp), ∑ i, (r * (fderiv ℝ u (r • ↑a)) (KK i ↑a)) ^ 2 ∂σS) / 2
    have e (l : Space →L[ℝ] ℝ) (n : Sp) : ∑ k, (r * l (KK k n.1))^2 = r^2 * (∑ k, l (ee k)^2 - l n.1^2) := by
      rw [lexp l n.1]; simp [KK, Fin.sum_univ_three]
      --> ⊢ (r * ((↑n).ofLp 1 * l (ee 2) - (↑n).ofLp 2 * l (ee 1))) ^ 2 + (r * ((↑n).ofLp 2 * l (ee 0) - (↑n).ofLp 0 * l (ee 2))) ^ 2 + (r * ((↑n).ofLp 0 * l (ee 1) - (↑n).ofLp 1 * l (ee 0))) ^ 2 = r ^ 2 * (l (ee 0) ^ 2 + l (ee 1) ^ 2 + l (ee 2) ^ 2 - ((↑n).ofLp 0 * l (ee 0) + (↑n).ofLp 1 * l (ee 1) + (↑n).ofLp 2 * l (ee 2)) ^ 2)
      linear_combination r^2 * (l (ee 0)^2 + l (ee 1)^2 + l (ee 2)^2) * nsq1 n
    simp only [e] at g
    --> g : … ≤ (∫ (a : ↑Sp), r ^ 2 * (∑ k, (fderiv ℝ u (r • ↑a)) (ee k) ^ 2 - (fderiv ℝ u (r • ↑a)) ↑a ^ 2) ∂σS) / 2
    conv_rhs => rw [integral_add si si, ssplit (by fun_prop) (by fun_prop) _ _ _ (U r) (V r) (z (by fun_prop)) (z (by fun_prop)), integral_const_mul]
    --> ⊢ … ≤ AS * (a r * V r ^ 2 + b r * (U r * V r) + c r * U r ^ 2) + ∫ (n : ↑Sp), a r * (v r n - V r) ^ 2 + b r * ((u (r • ↑n) - U r) * (v r n - V r)) + c r * (u (r • ↑n) - U r) ^ 2 ∂σS + α r * ∫ (a : ↑Sp), r ^ 2 * (∑ k, (fderiv ℝ u (r • ↑a)) (ee k) ^ 2 - (fderiv ℝ u (r • ↑a)) ↑a ^ 2) ∂σS
    simp only [W, add_mul, ← add_assoc]
    --> ⊢ … + ∫ (n : ↑Sp), … + 2 * α r * (u (r • ↑n) - U r) ^ 2 ∂σS ≤ AS * (a r * V r ^ 2 + b r * (U r * V r) + c r * U r ^ 2) + ∫ (n : ↑Sp), a r * (v r n - V r) ^ 2 + b r * ((u (r • ↑n) - U r) * (v r n - V r)) + c r * (u (r • ↑n) - U r) ^ 2 ∂σS + …
    rw [integral_add si si, integral_const_mul]
    --> ⊢ … + (∫ (a_1 : ↑Sp), a r * (v r a_1 - V r) ^ 2 + b r * ((u (r • ↑a_1) - U r) * (v r a_1 - V r)) + c r * (u (r • ↑a_1) - U r) ^ 2 ∂σS + 2 * α r * ∫ (a : ↑Sp), (u (r • ↑a) - U r) ^ 2 ∂σS) ≤ …
    linarith [mul_le_mul_of_nonneg_left g (pα r hr)]
  rw [integral_add (Continuous.integrableOn_Ioc (by fun_prop)) cW'.integrableOn_Ioc, integral_const_mul] at C
  --> C : AS * ∫ (a_1 : ℝ) in Ioc 0 R, a a_1 * V a_1 ^ 2 + b a_1 * (U a_1 * V a_1) + c a_1 * U a_1 ^ 2 ∂volume + ∫ (a : ℝ) in Ioc 0 R, ∫ (n : ↑Sp), W a n ∂σS ∂volume ≤ ∫ (y : Space), H y
  rw [Finset.sum_congr rfl (g := fun k => AS * (∫ r in 0..R, r^2 * χ k r * U r)^2)]
  --> ⊢ 0 ≤ (∫ (y : Space), H y) + ∑ k ∈ Finset.range m, AS * (∫ (r : ℝ) in 0..R, r ^ 2 * χ k r * U r) ^ 2
  · linarith
  --> ⊢ ∀ x ∈ Finset.range m, (∫ (y : Space), χ x ‖y‖ * u y) ^ 2 / AS = AS * (∫ (r : ℝ) in 0..R, r ^ 2 * χ x r * U r) ^ 2
  · intro k hk
    --> k : ℕ;  hk : k ∈ Finset.range m
    --> ⊢ (∫ (y : Space), χ k ‖y‖ * u y) ^ 2 / AS = AS * (∫ (r : ℝ) in 0..R, r ^ 2 * χ k r * U r) ^ 2
    rw [polar2 hR (cχ k) (zχ k (by simpa using hk)) c0]
    --> ⊢ (∫ (r : ℝ) in 0..R, r ^ 2 * χ k r * ∫ (n : ↑Sp), u (r • ↑n) ∂σS) ^ 2 / AS = …
    simp only [U, ← mul_div_assoc, intervalIntegral.integral_div]; /-> ⊢ … = AS * ((∫ (x : ℝ) in 0..R, x ^ 2 * χ k x * ∫ (n : ↑Sp), u (x • ↑n) ∂σS) / AS) ^ 2 -/ field_simp
end
open MeasureTheory
noncomputable section
open Set Function Filter Topology
section
variable {E : Type} [NormedAddCommGroup E] [NormedSpace ℝ E] [FiniteDimensional ℝ E] [MeasureSpace E] [BorelSpace E] [IsLocallyFiniteMeasure (volume : Measure E)] {f g : E → ℝ}
structure LI (f : E → ℝ) : Prop where l : LocallyIntegrable f
lemma LI.c (h : Continuous f) : LI f := ⟨h.locallyIntegrable⟩
lemma LI.add (a : LI f) (b : LI g) : LI fun x => f x + g x := ⟨a.l.add b.l⟩
lemma LI.sub (a : LI f) (b : LI g) : LI fun x => f x - g x := ⟨a.l.sub b.l⟩
lemma LI.mr (b : Continuous g) (a : LI f) : LI fun x => f x * g x :=
  ⟨locallyIntegrable_iff.2 fun _ k => (a.l.integrableOn_isCompact k).mul_continuousOn b.continuousOn k⟩
lemma LI.ml (b : Continuous g) (a : LI f) : LI fun x => g x * f x := by simpa only [mul_comm] using a.mr b
lemma LI.sum {ι : Type} {s : Finset ι} {f : ι → E → ℝ} (h : ∀ i, LI (f i)) : LI fun x => ∑ i ∈ s, f i x :=
  ⟨locallyIntegrable_finset_sum s fun i _ => (h i).l⟩
structure C1 (f : E → ℝ) : Prop where
  d : ContDiff ℝ 1 f
  s : HasCompactSupport f
lemma C1.c (h : C1 f) : Continuous f := h.d.continuous
lemma C1.c' (h : C1 f) : Continuous (fderiv ℝ f) := h.d.continuous_fderiv one_ne_zero
lemma C1.df (h : C1 f) : Differentiable ℝ f := h.d.differentiable one_ne_zero
lemma C1.int (h : C1 f) (l : LI g) (z : ∀ x, f x = 0 → fderiv ℝ f x = 0 → g x = 0) : Integrable g :=
  (l.l.integrableOn_isCompact h.s).integrable_of_forall_notMem_eq_zero fun x hx =>
    z x (image_eq_zero_of_notMem_tsupport hx) (fderiv_of_notMem_tsupport ℝ hx)
end
abbrev XX := Fin 34 → Space
instance : (volume : Measure XX).IsAddHaarMeasure := Measure.pi.isAddHaarMeasure _
lemma li0 (c : Space) : LI fun y : Space => ‖y - c‖⁻¹ := by
  have : LocallyIntegrable fun y : Space => ‖y‖⁻¹ :=
    locallyIntegrable_of_norm_le_rpow (C := 1) (α := 1) (by simp) (by simp) (.of_forall fun x => by simp [Real.rpow_neg_one]) (Measurable.aestronglyMeasurable (by fun_prop))
  rw [← map_sub_right_eq_self volume c] at this
  --> this : LocallyIntegrable (fun y => ‖y‖⁻¹) (Measure.map (fun x => x - c) volume)
  exact ⟨(locallyIntegrable_map_homeomorph (Homeomorph.subRight c)).1 this⟩
lemma li1 (i) (c : Space) : LI fun x : XX => ‖x i - c‖⁻¹ := by
  refine ⟨fun x => ⟨_, Metric.closedBall_mem_nhds x one_pos, ?_⟩⟩
  --> x : XX  ⊢ IntegrableOn (fun x => ‖x i - c‖⁻¹) (Metric.closedBall x 1) volume
  rw [closedBall_pi _ zero_le_one, IntegrableOn, volume_pi, Measure.restrict_pi_pi]
  --> ⊢ Integrable (fun x => ‖x i - c‖⁻¹) (Measure.pi fun i => volume.restrict (Metric.closedBall (x i) 1))
  have (j : Fin 34) : IsFiniteMeasure (volume.restrict (Metric.closedBall (x j) 1)) := isFiniteMeasure_restrict.2 measure_closedBall_lt_top.ne
  exact integrable_comp_eval (μ := fun j => volume.restrict (Metric.closedBall (x j) 1)) (i := i) ((li0 c).l.integrableOn_isCompact (isCompact_closedBall (x i) 1))
lemma mapL (L : XX ≃L[ℝ] XX) : ∃ c > 0, Measure.map L volume = ENNReal.ofReal c • volume :=
  ⟨_, abs_pos.2 (inv_ne_zero L.toLinearEquiv.isUnit_det'.ne_zero), Measure.map_linearMap_addHaar_eq_smul_addHaar volume L.toLinearEquiv.isUnit_det'.ne_zero⟩
lemma li2 (i j) : LI fun x : XX => ‖x i - x j‖⁻¹ := by
  by_cases h : j = i
  --> h : j = i
  · simpa [h] using LI.c (E := XX) (continuous_const (y := 0))
  --> h : ¬j = i
  let l : XX →ₗ[ℝ] XX := ⟨⟨fun x k => if k = i then x j - x i else x k, by intros; funext k; simp; split_ifs <;> abel⟩, by intros; funext k; /-> m✝ : ℝ;  x✝ : XX;  k : Fin 34  ⊢ { toFun := fun x k => if k = i then x j - x i else x k, map_add' := ⋯ }.toFun (m✝ • x✝) k = ((RingHom.id ℝ) m✝ • { toFun := fun x k => if k = i then x j - x i else x k, map_add' := ⋯ }.toFun x✝) k -/ simp [smul_sub]⟩
  let L := (LinearEquiv.ofInvolutive l (fun x => by funext k; by_cases e : k = i <;> simp [l, h, e])).toContinuousLinearEquiv
  obtain ⟨c, _, e⟩ := mapL L
  --> c : ℝ;  left✝ : c > 0;  e : Measure.map (⇑L) volume = ENNReal.ofReal c • volume
  have := (locallyIntegrable_map_homeomorph L.toHomeomorph (μ := volume) (f := fun x : XX => ‖x i - 0‖⁻¹)).1 (by
    --> ⊢ LocallyIntegrable (fun x => ‖x i - 0‖⁻¹) (Measure.map (⇑L.toHomeomorph) volume)
    rw [ContinuousLinearEquiv.coe_toHomeomorph, e, locallyIntegrable_iff]; intro k hk
    --> k : Set XX;  hk : IsCompact k  ⊢ IntegrableOn (fun x => ‖x i - 0‖⁻¹) k (ENNReal.ofReal c • volume)
    rw [IntegrableOn, Measure.restrict_smul]
    --> ⊢ Integrable (fun x => ‖x i - 0‖⁻¹) (ENNReal.ofReal c • volume.restrict k)
    exact Integrable.smul_measure ((li1 i 0).l.integrableOn_isCompact hk) (by simp))
  --> this : LocallyIntegrable ((fun x => ‖x i - 0‖⁻¹) ∘ ⇑L.toHomeomorph) volume
  change LocallyIntegrable fun x => ‖l x i - 0‖⁻¹ at this
  exact ⟨by simpa [l, norm_sub_rev] using this⟩
macro "li" : tactic => `(tactic| repeat' (first | assumption | with_reducible exact li1 _ _ | with_reducible exact li2 _ _ | exact LI.c (by fun_prop) | with_reducible apply LI.add | with_reducible apply LI.sub | ((with_reducible apply LI.sum); intro _) | ((with_reducible apply LI.mr); focus (fun_prop; done)) | ((with_reducible apply LI.ml); focus (fun_prop; done))))
lemma slice0 {H : XX → ℝ} (i) (h : ∀ x, Integrable (fun y => H (update x i y)) → 0 ≤ ∫ y, H (update x i y)) : 0 ≤ ∫ x, H x := by
  by_cases I : Integrable H
  swap; /-> I : ¬Integrable H volume -/ rw [integral_undef I]
  --> I : Integrable H volume
  have mp := (volume_preserving_piFinSuccAbove (fun _ : Fin 34 => Space) i).symm
  --> mp : MeasurePreserving (⇑(MeasurableEquiv.piFinSuccAbove (fun x => Space) i).symm) volume volume
  rw [← mp.integral_comp']
  --> ⊢ 0 ≤ ∫ (x : Space × (Fin 33 → Space)), H ((MeasurableEquiv.piFinSuccAbove (fun x => Space) i).symm x) ∂volume
  refine le_of_le_of_eq (integral_nonneg fun z => ?_) (integral_prod_symm _ (mp.integrable_comp_of_integrable I)).symm
  --> z : Fin 33 → Space
  --> ⊢ 0 z ≤ ∫ (x : Space), (H ∘ ⇑(MeasurableEquiv.piFinSuccAbove (fun x => Space) i).symm) (x, z)
  have := h (Fin.insertNth i 0 z)
  --> this : Integrable (fun y => H (update (i.insertNth 0 z) i y)) volume → 0 ≤ ∫ (y : Space), H (update (i.insertNth 0 z) i y)
  simp only [Fin.update_insertNth] at this
  --> this : Integrable (fun y => H (i.insertNth y z)) volume → 0 ≤ ∫ (y : Space), H (i.insertNth y z)
  by_cases J : Integrable fun y => H (Fin.insertNth i y z)
  --> J : Integrable (fun y => H (i.insertNth y z)) volume
  · exact this J
  --> J : ¬Integrable (fun y => H (i.insertNth y z)) volume
  · exact (integral_undef J).ge
lemma slice_eq {H G : XX → ℝ} (i) (a : Integrable H) (b : Integrable G) (a' : ∀ x, Integrable fun y => H (update x i y)) (b' : ∀ x, Integrable fun y => G (update x i y))
    (h : ∀ x, ∫ y, H (update x i y) = ∫ y, G (update x i y)) : ∫ x, H x = ∫ x, G x := by
  have p := slice0 (H := fun x => H x - G x) i fun x _ => by rw [integral_sub (a' x) (b' x), h, sub_self]
  --> p : 0 ≤ ∫ (x : XX), H x - G x
  have q := slice0 (H := fun x => G x - H x) i fun x _ => by rw [integral_sub (b' x) (a' x), h, sub_self]
  --> q : 0 ≤ ∫ (x : XX), G x - H x
  rw [integral_sub ‹_› ‹_›] at p q; /-> p : 0 ≤ (∫ (a : XX), H a) - ∫ (a : XX), G a;  q : 0 ≤ (∫ (a : XX), G a) - ∫ (a : XX), H a -/ linarith
lemma cs_sl {H : XX → ℝ} (h : HasCompactSupport H) (x i) : HasCompactSupport fun y => H (update x i y) :=
  h.comp_isClosedEmbedding (isClosedEmbedding_update x i)
def EE (i : Fin 34) (k : Fin 3) : XX := Pi.single i (ee k)
def Ti (i : Fin 34) (l : XX →L[ℝ] ℝ) : ℝ := ∑ k, l (EE i k)^2
@[fun_prop] lemma Tic (i) : Continuous (Ti i) := by unfold Ti; /-> ⊢ Continuous fun l => ∑ k, l (EE i k) ^ 2 -/ fun_prop
@[simp] lemma Ti0 (i) : Ti i 0 = 0 := by simp [Ti]
lemma Tip (i l) : 0 ≤ Ti i l := by unfold Ti; /-> ⊢ 0 ≤ ∑ k, l (EE i k) ^ 2 -/ positivity
def qq (V v : ℝ) (l : XX →L[ℝ] ℝ) : ℝ := (∑ i, Ti i l)/2 + V * v^2
@[simp] lemma qq0 (V) : qq V 0 0 = 0 := by simp [qq]
def QQ (V ψ : XX → ℝ) : ℝ := ∫ x, qq (V x) (ψ x) (fderiv ℝ ψ x)
macro "ii" h:term:max : term => `(C1.int $h (by have := C1.c $h; have := C1.c' $h; (try unfold qq); li) (by intro x a b; simp [a, b]))
variable {ψ V : XX → ℝ}
lemma C1.q (h : C1 ψ) (l : LI V) : Integrable fun x => qq (V x) (ψ x) (fderiv ℝ ψ x) := ii h
lemma C1.sl (h : C1 ψ) (x i) (c : Space) : C1 fun y => ψ (update x i (y + c)) :=
  ⟨h.d.comp ((contDiff_update 1 x i).comp (by fun_prop)), (cs_sl h.s x i).comp_homeomorph (Homeomorph.addRight c)⟩
lemma C1.sld (h : C1 ψ) (x i) (c y v : Space) : fderiv ℝ (fun y => ψ (update x i (y + c))) y v = fderiv ℝ ψ (update x i (y+c)) (Pi.single i v) := by
  rw [fderiv_comp_add_right (f := fun y => ψ (update x i y))]
  --> ⊢ (fderiv ℝ (fun y => ψ (update x i y)) (y + c)) v = (fderiv ℝ ψ (update x i (y + c))) (Pi.single i v)
  erw [((h.df _).hasFDerivAt.comp _ (hasFDerivAt_update x (i := i) (y+c))).fderiv]
  --> ⊢ (fderiv ℝ ψ (update x i (y + c)) ∘SL ContinuousLinearMap.pi (Pi.single i (ContinuousLinearMap.id ℝ Space))) v = …
  rw [ContinuousLinearMap.comp_apply]; congr 1; funext j
  --> j : Fin 34
  --> ⊢ (ContinuousLinearMap.pi (Pi.single i (ContinuousLinearMap.id ℝ Space))) v j = Pi.single i v j
  by_cases e : j = i <;> simp [e]
lemma hyd (h : C1 ψ) (i) (c : XX → Space) (hc : ∀ x y, c (update x i y) = c x) {k : ℝ} (hk : 0 < k) :
    0 ≤ ∫ x, Ti i (fderiv ℝ ψ x) + (4*k^2 - 2*k*‖x i - c x‖⁻¹) * ψ x^2 := by
  refine slice0 i fun x I => ?_
  --> x : Fin 34 → Space
  --> I : Integrable (fun y => Ti i (fderiv ℝ ψ (update x i y)) + (4 * k ^ 2 - 2 * k * ‖update x i y i - c (update x i y)‖⁻¹) * ψ (update x i y) ^ 2) volume
  --> ⊢ 0 ≤ ∫ (y : Space), Ti i (fderiv ℝ ψ (update x i y)) + (4 * k ^ 2 - 2 * k * ‖update x i y i - c (update x i y)‖⁻¹) * ψ (update x i y) ^ 2
  rw [← integral_add_right_eq_self _ (c x)]
  --> ⊢ 0 ≤ ∫ (x_1 : Space), Ti i (fderiv ℝ ψ (update x i (x_1 + c x))) + (4 * k ^ 2 - 2 * k * ‖update x i (x_1 + c x) i - c (update x i (x_1 + c x))‖⁻¹) * ψ (update x i (x_1 + c x)) ^ 2 ∂volume
  replace I := I.comp_add_right (c x)
  --> I : Integrable (fun t => Ti i (fderiv ℝ ψ (update x i (t + c x))) + (4 * k ^ 2 - 2 * k * ‖update x i (t + c x) i - c (update x i (t + c x))‖⁻¹) * ψ (update x i (t + c x)) ^ 2) volume
  simp only [hc, update_self, add_sub_cancel_right, Ti, EE, ← h.sld] at I ⊢
  --> I : Integrable (fun t => ∑ x_1, (fderiv ℝ (fun y => ψ (update x i (y + c x))) t) (ee x_1) ^ 2 + (4 * k ^ 2 - 2 * k * ‖t‖⁻¹) * ψ (update x i (t + c x)) ^ 2) volume
  --> ⊢ 0 ≤ ∫ (x_1 : Space), ∑ x_2, (fderiv ℝ (fun y => ψ (update x i (y + c x))) x_1) (ee x_2) ^ 2 + (4 * k ^ 2 - 2 * k * ‖x_1‖⁻¹) * ψ (update x i (x_1 + c x)) ^ 2 ∂volume
  have R : Rad k⁻¹ (·^2) (fun _ => 0) (fun r => 4*k^2*r^2 - 2*k*r) 0 (fun _ _ => 0) := by
    intro u v cu cv d
    --> u v : ℝ → ℝ;  cu : Continuous u;  cv : Continuous v;  d : ∀ (r : ℝ), HasDerivAt u (v r) r
    --> ⊢ 0 ≤ (∫ (r : ℝ) in 0..k⁻¹, (fun x => x ^ 2) r * v r ^ 2 + (fun x => 0) r * (u r * v r) + … r * u r ^ 2) + ∑ k_1 ∈ Finset.range 0, (∫ (r : ℝ) in 0..k⁻¹, r ^ 2 * (fun x x_1 => 0) k_1 r * u r) ^ 2
    have := intervalIntegral.sub_le_integral_of_hasDeriv_right_of_le (g := fun r => (k^2*r^3 - k*r^2) * u r^2)
      (φ := fun r => r^2 * v r^2 + (4*k^2*r^2 - 2*k*r) * u r^2) (inv_pos.2 hk).le (by fun_prop)
      (fun r _ => ((((hasDerivAt_pow 3 r).const_mul (k^2)).fun_sub ((hasDerivAt_pow 2 r).const_mul k)).fun_mul ((d r).fun_pow 2)).hasDerivWithinAt)
      (Continuous.integrableOn_Icc (by fun_prop)) (fun r hr => by
        --> r : ℝ;  hr : r ∈ Ioo 0 k⁻¹
        --> ⊢ (k ^ 2 * (↑3 * r ^ (3 - 1)) - k * (↑2 * r ^ (2 - 1))) * u r ^ 2 + (k ^ 2 * r ^ 3 - k * r ^ 2) * (↑2 * u r ^ (2 - 1) * v r) ≤ r ^ 2 * v r ^ 2 + (4 * k ^ 2 * r ^ 2 - 2 * k * r) * u r ^ 2
        have a : 0 ≤ 1 - k*r := by linarith [mul_lt_mul_of_pos_left hr.2 hk, mul_inv_cancel₀ hk.ne']
        have := hr.1
        --> this : 0 < r
        have : 0 ≤ (k*r*u r)^2 * (k*r) * (1 + (1-k*r)) := by positivity
        norm_num; /-> ⊢ (k ^ 2 * (3 * r ^ 2) - k * (2 * r)) * u r ^ 2 + (k ^ 2 * r ^ 3 - k * r ^ 2) * (2 * u r * v r) ≤ … -/ nlinarith [sq_nonneg (r*v r + k*r*(1-k*r)*u r)])
    --> this : (k ^ 2 * k⁻¹ ^ 3 - k * k⁻¹ ^ 2) * u k⁻¹ ^ 2 - (k ^ 2 * 0 ^ 3 - k * 0 ^ 2) * u 0 ^ 2 ≤ ∫ (y : ℝ) in 0..k⁻¹, y ^ 2 * v y ^ 2 + (4 * k ^ 2 * y ^ 2 - 2 * k * y) * u y ^ 2
    rw [show k^2*k⁻¹^3 - k*k⁻¹^2 = 0 by field_simp; ring] at this
    --> this : 0 * u k⁻¹ ^ 2 - … ≤ …
    simpa using this
  --> R : Rad k⁻¹ (fun x => x ^ 2) (fun x => 0) (fun r => 4 * k ^ 2 * r ^ 2 - 2 * k * r) 0 fun x x_1 => 0
  have s := h.sl x i (c x)
  --> s : C1 fun y => ψ (update x i (y + c x))
  have := onebody (α := fun _ => 0) (inv_pos.2 hk) (by fun_prop) (by fun_prop) (by fun_prop) (by fun_prop) (by fun_prop) (by simp) (by simp) R (by simpa using R) s.d ?_ ?_ ?_ I
  --> this : 0 ≤ (∫ (y : Space), ∑ x_1, (fderiv ℝ (fun y => ψ (update x i (y + c x))) y) (ee x_1) ^ 2 + (4 * k ^ 2 - 2 * k * ‖y‖⁻¹) * ψ (update x i (y + c x)) ^ 2) + ∑ k ∈ Finset.range 0, (∫ (y : Space), 0 * ψ (update x i (y + c x))) ^ 2 / AS
  · simpa using this
  --> ⊢ ∀ (y : Space), k⁻¹ < ‖y‖ → 0 ≤ ∑ x_1, (fderiv ℝ (fun y => ψ (update x i (y + c x))) y) (ee x_1) ^ 2 + (4 * k ^ 2 - 2 * k * ‖y‖⁻¹) * ψ (update x i (y + c x)) ^ 2
  · intro y hy
    --> y : Space;  hy : k⁻¹ < ‖y‖
    have : 0 ≤ 4*k^2 - 2*k*‖y‖⁻¹ := by nlinarith [inv_lt_of_inv_lt₀ hk hy]
    positivity
  · intro r hr n; have := hr.1; rw [nrm this]
    --> r : ℝ;  hr : r ∈ Ioc 0 k⁻¹;  n : ↑Sp;  this : 0 < r  ⊢ (long)
    generalize fderiv ℝ (fun y => ψ (update x i (y + c x))) (r • n.1) = l
    --> l : Space →L[ℝ] ℝ
    --> ⊢ r ^ 2 * l ↑n ^ 2 + 0 * (ψ (update x i (r • ↑n + c x)) * l ↑n) + (4 * k ^ 2 * r ^ 2 - 2 * k * r) * ψ (update x i (r • ↑n + c x)) ^ 2 + 0 * (r ^ 2 * (∑ k, l (ee k) ^ 2 - l ↑n ^ 2)) ≤ r ^ 2 * (∑ x, l (ee x) ^ 2 + (4 * k ^ 2 - 2 * k * r⁻¹) * ψ (update x i (r • ↑n + c x)) ^ 2)
    have a := Finset.sum_mul_sq_le_sq_mul_sq .univ (fun k => n.1 k) (fun k => l (ee k))
    --> a : (∑ i, (↑n).ofLp i * l (ee i)) ^ 2 ≤ (∑ i, (↑n).ofLp i ^ 2) * ∑ i, l (ee i) ^ 2
    rw [← lexp, Fin.sum_univ_three, nsq1, one_mul] at a
    --> a : l ↑n ^ 2 ≤ ∑ i, l (ee i) ^ 2
    grw [a]; apply le_of_eq; field_simp; /-> ⊢ r ^ 2 * ∑ x, l (ee x) ^ 2 + 0 * ψ (update x i (r • ↑n + c x)) * l ↑n + r * ψ (update x i (r • ↑n + c x)) ^ 2 * k * (r * 4 * k - 2) + r ^ 2 * 0 * (∑ x, l (ee x) ^ 2 - l ↑n ^ 2) = r * (r * ∑ x, l (ee x) ^ 2 + ψ (update x i (r • ↑n + c x)) ^ 2 * k * (r * 4 * k - 2)) -/ ring
  --> ⊢ ∀ r > 0, Continuous fun n => ∑ x_1, (fderiv ℝ (fun y => ψ (update x i (y + c x))) (r • ↑n)) (ee x_1) ^ 2 + (4 * k ^ 2 - 2 * k * ‖r • ↑n‖⁻¹) * ψ (update x i (r • ↑n + c x)) ^ 2
  · intro r hr; simp only [nrm hr]; have := s.c'; have := h.c; /-> r : ℝ;  hr : r > 0;  this✝ : Continuous (fderiv ℝ fun y => ψ (update x i (y + c x)));  this : Continuous ψ  ⊢ Continuous fun n => … + (4 * k ^ 2 - 2 * k * r⁻¹) * ψ (update x i (r • ↑n + c x)) ^ 2 -/ fun_prop
lemma pauli1 (h : C1 ψ) (s : Finset (Fin 34)) (P : ∀ i ∈ s, ∀ j ∈ s, i ≠ j → ∀ x, ψ (x ∘ Equiv.swap i j) = -ψ x)
    {χ : Space → ℝ} (cχ : Continuous χ) (sχ : HasCompactSupport χ) {b : ℝ} (hb : 0 < b) (lb : ∫ y, χ y^2 ≤ b) :
    (∀ i, Integrable fun x => χ (x i) * ψ x * ∫ y, χ y * ψ (update x i y)) ∧
    ∑ i ∈ s, ∫ x, χ (x i) * ψ x * ∫ y, χ y * ψ (update x i y) ≤ b * ∫ x, ψ x^2 := by
  have c0 := h.c
  --> c0 : Continuous ψ
  let c i x := ∫ y, χ y * ψ (update x i y)
  have cu i x y : c i (update x i y) = c i x := by simp [c]
  have cc i : Continuous (c i) := continuousOn_univ.1 (continuousOn_integral_of_compact_support sχ (Continuous.continuousOn (by unfold uncurry; /-> i : Fin 34  ⊢ Continuous fun a => (fun x y => χ y * ψ (update x i y)) a.1 a.2 -/ fun_prop))
    fun x y _ hy => by simp [image_eq_zero_of_notMem_tsupport hy])
  let p i (x : XX) := χ (x i) * c i x
  have cp i : Continuous (p i) := by unfold p; /-> ⊢ Continuous fun x => χ (x i) * c i x -/ fun_prop
  have sp i : HasCompactSupport (p i) := by
    refine .intro ((IsCompact.prod h.s sχ).image (continuous_update i)) fun x hx => ?_
    --> x : XX;  hx : x ∉ (fun f => update f.1 i f.2) '' tsupport ψ ×ˢ tsupport χ  ⊢ p i x = 0
    by_cases e : χ (x i) = 0
    --> e : χ (x i) = 0
    · simp [p, e]
    --> e : ¬χ (x i) = 0
    have this y : ψ (update x i y) = 0 := by
      by_contra n; /-> n : ¬ψ (update x i y) = 0  ⊢ False -/ exact hx ⟨(update x i y, x i), ⟨subset_tsupport _ n, subset_tsupport _ e⟩, by simp⟩
    simp [p, c, this]
  have I i {f : XX → ℝ} (hf : Continuous f) : Integrable fun x => p i x * f x := ((cp i).mul hf).integrable_of_hasCompactSupport (sp i).mul_right
  have J i {f : XX → ℝ} (hf : Continuous f) x : Integrable fun y => p i (update x i y) * f (update x i y) :=
    Continuous.integrable_of_hasCompactSupport (by fun_prop) (cs_sl (sp i) x i).mul_right
  have K i (f : XX → ℝ) x : ∫ y, p i (update x i y) * f (update x i y) = c i x * ∫ y, χ y * f (update x i y) := by
    rw [← integral_const_mul]; simp only [p, cu, update_self]; congr 1; ext; /-> x✝ : Space  ⊢ χ x✝ * c i x * f (update x i x✝) = c i x * (χ x✝ * f (update x i x✝)) -/ ring
  have o i (hi : i ∈ s) j (hj : j ∈ s) (n : j ≠ i) : ∫ x, p i x * p j x = 0 := by
    refine (slice_eq (G := fun _ => 0) i (I i (cp j)) (by simp) (J i (cp j)) (by simp) fun x => ?_).trans (by simp)
    --> x : Fin 34 → Space  ⊢ ∫ (y : Space), p i (update x i y) * p j (update x i y) = ∫ (y : Space), 0
    rw [K]
    --> ⊢ c i x * ∫ (y : Space), χ y * p j (update x i y) = ∫ (y : Space), 0
    have S := integral_integral_swap_of_hasCompactSupport (μ := volume) (ν := volume) (f := fun y z => χ y * (χ z * ψ (update (update x i y) j z))) (by unfold uncurry; /-> ⊢ Continuous fun a => (fun y z => χ y * (χ z * ψ (update (update x i y) j z))) a.1 a.2 -/ fun_prop)
      (.intro (IsCompact.prod sχ sχ) fun z hz => by
        --> z : Space × Space;  hz : z ∉ tsupport χ ×ˢ tsupport χ
        --> ⊢ uncurry (fun y z => χ y * (χ z * ψ (update (update x i y) j z))) z = 0
        rcases not_and_or.1 hz with a | a <;> simp [uncurry, image_eq_zero_of_notMem_tsupport a])
    --> S : ∫ (x_1 : Space) (y : Space), χ x_1 * (χ y * ψ (update (update x i x_1) j y)) = ∫ (y : Space) (x_1 : Space), χ x_1 * (χ y * ψ (update (update x i x_1) j y))
    have e y z : χ y * (χ z * ψ (update (update x i y) j z)) = -(χ z * (χ y * ψ (update (update x i z) j y))) := by
      rw [show update (update x i y) j z = update (update x i z) j y ∘ Equiv.swap i j by funext k; simp only [comp, update_apply, Equiv.swap_apply_def]; clear * - n; grind, P i hi j hj n.symm]; /-> ⊢ χ y * (χ z * -ψ (update (update x i z) j y)) = -(χ z * (χ y * ψ (update (update x i z) j y))) -/ ring
    conv_rhs at S => enter [2, z, 2, y]; rw [e]
    --> S : … = ∫ (z : Space) (y : Space), -(χ z * (χ y * ψ (update (update x i z) j y)))
    simp only [integral_neg, integral_const_mul] at S
    --> S : ∫ (x_1 : Space), χ x_1 * ∫ (a : Space), χ a * ψ (update (update x i x_1) j a) = -∫ (x_1 : Space), χ x_1 * ∫ (a : Space), χ a * ψ (update (update x i x_1) j a)
    simp only [p, update_of_ne n, mul_left_comm _ (χ (x j)), integral_const_mul]
    --> ⊢ χ (x j) * (c i x * ∫ (a : Space), χ a * c j (update x i a)) = ∫ (y : Space), 0
    simp [c, self_eq_neg.1 S]
  have d i : ∫ x, p i x * p i x = (∫ y, χ y^2) * ∫ x, p i x * ψ x := by
    rw [← integral_const_mul]
    --> ⊢ ∫ (x : XX), p i x * p i x = ∫ (a : XX), (∫ (y : Space), χ y ^ 2) * (p i a * ψ a)
    refine slice_eq i (I i (cp i)) ((I i c0).const_mul _) (J i (cp i)) (fun x => (J i c0 x).const_mul _) fun x => ?_
    --> x : Fin 34 → Space
    --> ⊢ ∫ (y : Space), p i (update x i y) * p i (update x i y) = ∫ (y : Space), (∫ (y : Space), χ y ^ 2) * (p i (update x i y) * ψ (update x i y))
    rw [integral_const_mul, K, K]
    --> ⊢ c i x * ∫ (y : Space), χ y * p i (update x i y) = (∫ (y : Space), χ y ^ 2) * (c i x * ∫ (y : Space), χ y * ψ (update x i y))
    change _ = _ * (c i x * c i x)
    --> ⊢ c i x * ∫ (y : Space), χ y * p i (update x i y) = (∫ (y : Space), χ y ^ 2) * (c i x * c i x)
    simp only [p, cu, update_self, ← mul_assoc, integral_mul_const, sq]; /-> ⊢ (c i x * ∫ (a : Space), χ a * χ a) * c i x = (∫ (y : Space), χ y * χ y) * c i x * c i x -/ ring
  have nn i : 0 ≤ ∫ x, p i x * ψ x := slice0 i fun x _ => by rw [K]; /-> i : Fin 34;  x : Fin 34 → Space;  x✝ : Integrable (fun y => p i (update x i y) * ψ (update x i y)) volume  ⊢ 0 ≤ c i x * ∫ (y : Space), χ y * ψ (update x i y) -/ exact mul_self_nonneg _
  have e i x : χ (x i) * ψ x * ∫ y, χ y * ψ (update x i y) = p i x * ψ x := mul_right_comm _ _ _
  simp only [e]
  --> ⊢ (∀ (i : Fin 34), Integrable (fun x => p i x * ψ x) volume) ∧ ∑ x ∈ s, ∫ (x_1 : XX), p x x_1 * ψ x_1 ≤ b * ∫ (x : XX), ψ x ^ 2
  refine ⟨fun i => I i c0, ?_⟩
  --> ⊢ ∑ x ∈ s, ∫ (x_1 : XX), p x x_1 * ψ x_1 ≤ b * ∫ (x : XX), ψ x ^ 2
  have A : 0 ≤ ∫ x, b^2 * ψ x^2 + ∑ i ∈ s, (∑ j ∈ s, p i x * p j x - 2*b*(p i x * ψ x)) := integral_nonneg fun x => by
    --> x : XX  ⊢ 0 x ≤ b ^ 2 * ψ x ^ 2 + ∑ i ∈ s, (∑ j ∈ s, p i x * p j x - 2 * b * (p i x * ψ x))
    simp only [Finset.sum_sub_distrib, ← Finset.mul_sum, ← Finset.sum_mul, Pi.zero_apply]
    --> ⊢ 0 ≤ b ^ 2 * ψ x ^ 2 + ((∑ i ∈ s, p i x) * ∑ i ∈ s, p i x - 2 * b * ((∑ i ∈ s, p i x) * ψ x))
    nlinarith only [sq_nonneg (b*ψ x - ∑ i ∈ s, p i x)]
  have I1 i := integrable_finset_sum s fun j _ => I i (cp j)
  --> I1 : ∀ (i : Fin 34), Integrable (fun a => ∑ i_1 ∈ s, p i a * p i_1 a) volume
  have I2 i : Integrable fun x => ∑ j ∈ s, p i x * p j x - 2*b*(p i x * ψ x) := (I1 i).sub ((I i c0).const_mul _)
  rw [integral_add (ii h) (integrable_finset_sum _ fun i _ => I2 i), integral_finset_sum _ fun i _ => I2 i, integral_const_mul] at A
  --> A : 0 ≤ (b ^ 2 * ∫ (a : XX), ψ a ^ 2) + ∑ i ∈ s, ∫ (a : XX), ∑ j ∈ s, p i a * p j a - 2 * b * (p i a * ψ a)
  have B := A.trans (add_le_add le_rfl (Finset.sum_le_sum (g := fun i => -b * ∫ x, p i x * ψ x) fun i hi => by
    --> i : Fin 34;  hi : i ∈ s
    --> ⊢ ∫ (a : XX), ∑ j ∈ s, p i a * p j a - 2 * b * (p i a * ψ a) ≤ -b * ∫ (x : XX), p i x * ψ x
    rw [integral_sub (I1 i) ((I i c0).const_mul _), integral_finset_sum _ fun j _ => I i (cp j), Finset.sum_eq_single_of_mem i hi (o i hi), d, integral_const_mul]
    --> ⊢ ((∫ (y : Space), χ y ^ 2) * ∫ (x : XX), p i x * ψ x) - 2 * b * ∫ (a : XX), p i a * ψ a ≤ -b * ∫ (x : XX), p i x * ψ x
    nlinarith only [nn i, lb]))
  --> B : 0 ≤ (b ^ 2 * ∫ (a : XX), ψ a ^ 2) + ∑ i ∈ s, -b * ∫ (x : XX), p i x * ψ x
  rw [← Finset.mul_sum] at B
  --> B : 0 ≤ (b ^ 2 * ∫ (a : XX), ψ a ^ 2) + -b * ∑ i ∈ s, ∫ (x : XX), p i x * ψ x
  exact le_of_mul_le_mul_left (by linarith) hb
def PosQ (V : XX → ℝ) := ∀ ψ, C1 ψ → Pauli 17 ψ → 0 ≤ QQ V ψ
def SW (i j : Fin 34) : XX ≃L[ℝ] XX := (LinearEquiv.funCongrLeft ℝ Space (Equiv.swap i j)).toContinuousLinearEquiv
lemma SWa (i j x) : SW i j x = x ∘ Equiv.swap i j := rfl
lemma SWi (i j) (f : XX → ℝ) : ∫ x : XX, f (x ∘ Equiv.swap i j) = ∫ x, f x :=
  (volume_measurePreserving_piCongrLeft (fun _ : Fin 34 => Space) (Equiv.swap i j)).symm.integral_comp' f
open Convolution ContinuousLinearMap in
lemma mollify (l : LI V) (H : ∀ ψ : XX → ℝ, ContDiff ℝ (⊤:ℕ∞) ψ → HasCompactSupport ψ → Pauli 17 ψ → 0 ≤ QQ V ψ) : PosQ V := by
  intro ψ h P
  --> ψ : (Fin 34 → Space) → ℝ;  h : C1 ψ;  P : Pauli 17 ψ  ⊢ 0 ≤ QQ V ψ
  let b (n : ℕ) : ContDiffBump (0:Space) := ⟨1/(n+1)/2, 1/(n+1), by positivity, half_lt_self (by positivity)⟩
  let k n (x : XX) := ∏ i, (b n).normed volume (x i)
  have k0 n x : 0 ≤ k n x := Finset.prod_nonneg fun i _ => (b n).nonneg_normed _
  have k1 n : ∫ x, k n x = 1 := by
    unfold k; rw [integral_fintype_prod_volume_eq_prod]; /-> ⊢ ∏ i, ∫ (x : Space), (b n).normed volume x = 1 -/ simp [ContDiffBump.integral_normed]
  have ks n : support (k n) ⊆ Metric.ball 0 (1/(n+1)) := fun x hx => by
    --> n : ℕ;  x : XX;  hx : x ∈ support (k n)  ⊢ x ∈ Metric.ball 0 (1 / (↑n + 1))
    rw [ball_pi _ (by positivity)]; intro i _
    --> i : Fin 34;  a✝ : i ∈ univ  ⊢ x i ∈ (fun b => Metric.ball (0 b) (1 / (↑n + 1))) i
    exact ((b n).support_normed_eq (μ := volume)).le (Finset.prod_ne_zero_iff.1 hx i (by simp))
  have ks1 n : support (k n) ⊆ Metric.ball 0 1 := (ks n).trans (Metric.ball_subset_ball ((div_le_one (by positivity)).2 (by simp)))
  have kd n : ContDiff ℝ (⊤:ℕ∞) (k n) := contDiff_prod fun i _ => (b n).contDiff_normed.comp (by fun_prop)
  have kp n x i j : k n (x ∘ Equiv.swap i j) = k n x := Equiv.prod_comp (Equiv.swap i j) fun i => (b n).normed volume (x i)
  clear_value k
  have kc n : HasCompactSupport (k n) := .of_support_subset_isCompact (isCompact_closedBall 0 1) ((ks1 n).trans Metric.ball_subset_closedBall)
  have G {F : Type} [NormedAddCommGroup F] [NormedSpace ℝ F] [CompleteSpace F] {f : XX → F} (c : Continuous f) (s : HasCompactSupport f) :
      (∀ x, Tendsto (fun n => (k n ⋆[lsmul ℝ ℝ, volume] f) x) atTop (𝓝 (f x))) ∧
      ∃ C ρ, ∀ n x, ‖(k n ⋆[lsmul ℝ ℝ, volume] f) x‖ ≤ C ∧ (ρ < ‖x‖ → (k n ⋆[lsmul ℝ ℝ, volume] f) x = 0) := by
    constructor
    --> ⊢ ∀ (x : XX), Tendsto (fun n => (k n ⋆[lsmul ℝ ℝ, volume] f) x) atTop (𝓝 (f x))
    · intro x
      --> x : XX
      refine convolution_tendsto_right (.of_forall k0) (.of_forall k1) ?_ (.of_forall fun _ => c.aestronglyMeasurable) ((c.tendsto x).comp tendsto_snd) tendsto_const_nhds
      --> ⊢ Tendsto (fun n => support (k n)) atTop (𝓝 0).smallSets
      exact ((tendsto_closedBall_smallSets (0:XX)).comp tendsto_one_div_add_atTop_nhds_zero_nat).smallSets_mono (.of_forall fun n => (ks n).trans Metric.ball_subset_closedBall)
    --> ⊢ ∃ C ρ, ∀ (n : ℕ) (x : XX), ‖(k n ⋆[lsmul ℝ ℝ, volume] f) x‖ ≤ C ∧ (ρ < ‖x‖ → (k n ⋆[lsmul ℝ ℝ, volume] f) x = 0)
    obtain ⟨C, hC⟩ := c.bounded_above_of_compact_support s
    --> C : ℝ;  hC : ∀ (x : XX), ‖f x‖ ≤ C
    obtain ⟨ρ, _, hρ⟩ := s.exists_pos_le_norm
    --> ρ : ℝ;  left✝ : 0 < ρ;  hρ : ∀ (x : XX), ρ ≤ ‖x‖ → f x = 0
    refine ⟨C, ρ+1, fun n x => ⟨?_, fun hx => ?_⟩⟩
    --> n : ℕ;  x : XX  ⊢ ‖(k n ⋆[lsmul ℝ ℝ, volume] f) x‖ ≤ C
    · rw [← dist_zero_right]
      --> ⊢ dist ((k n ⋆[lsmul ℝ ℝ, volume] f) x) 0 ≤ C
      exact dist_convolution_le ((norm_nonneg _).trans (hC 0)) (ks1 n) (k0 n) (k1 n) c.aestronglyMeasurable fun y _ => by simpa using hC y
    --> n : ℕ;  x : XX;  hx : ρ + 1 < ‖x‖  ⊢ (k n ⋆[lsmul ℝ ℝ, volume] f) x = 0
    · exact dist_le_zero.1 (dist_convolution_le le_rfl (ks1 n) (k0 n) (k1 n) c.aestronglyMeasurable fun y hy =>
        dist_le_zero.2 (hρ y (by linarith [mem_ball_iff_norm'.1 hy, norm_sub_norm_le x y])))
  obtain ⟨t0, C, ρ, b0⟩ := G h.c h.s
  --> t0 : ∀ (x : XX), Tendsto (fun n => (k n ⋆[lsmul ℝ ℝ, volume] ψ) x) atTop (𝓝 (ψ x));  C ρ : ℝ
  --> b0 : ∀ (n : ℕ) (x : XX), ‖(k n ⋆[lsmul ℝ ℝ, volume] ψ) x‖ ≤ C ∧ (ρ < ‖x‖ → (k n ⋆[lsmul ℝ ℝ, volume] ψ) x = 0)
  obtain ⟨t1, D, τ, b1⟩ := G h.c' (h.s.fderiv ℝ)
  --> t1 : ∀ (x : XX), Tendsto (fun n => (k n ⋆[lsmul ℝ ℝ, volume] fderiv ℝ ψ) x) atTop (𝓝 (fderiv ℝ ψ x))
  --> D τ : ℝ
  --> b1 : ∀ (n : ℕ) (x : XX), ‖(k n ⋆[lsmul ℝ ℝ, volume] fderiv ℝ ψ) x‖ ≤ D ∧ (τ < ‖x‖ → (k n ⋆[lsmul ℝ ℝ, volume] fderiv ℝ ψ) x = 0)
  let φ n := k n ⋆[lsmul ℝ ℝ, volume] ψ
  have sm n : ContDiff ℝ (⊤:ℕ∞) (φ n) := (kc n).contDiff_convolution_left _ (kd n) h.c.locallyIntegrable
  have c1 n : C1 (φ n) := ⟨(sm n).of_le (by simp), (kc n).convolution _ h.s⟩
  have d n x : (k n ⋆[lsmul ℝ ℝ, volume] fderiv ℝ ψ) x = fderiv ℝ (φ n) x := by
    rw [(h.s.hasFDerivAt_convolution_right (lsmul ℝ ℝ) (kd n).continuous.locallyIntegrable h.d x).fderiv]
    --> ⊢ (k n ⋆[lsmul ℝ ℝ, volume] fderiv ℝ ψ) x = (k n ⋆[precompR (Fin 34 → Space) (lsmul ℝ ℝ), volume] fderiv ℝ ψ) x
    rfl
  simp only [d] at t1 b1
  --> t1 : ∀ (x : XX), Tendsto (fun n => fderiv ℝ (φ n) x) atTop (𝓝 (fderiv ℝ ψ x))
  --> b1 : ∀ (n : ℕ) (x : XX), ‖fderiv ℝ (φ n) x‖ ≤ D ∧ (τ < ‖x‖ → fderiv ℝ (φ n) x = 0)
  refine ge_of_tendsto' (x := atTop) (f := fun n => QQ V (φ n)) ?_ fun n => H _ (sm n) (c1 n).s fun i j a b x => ?_
  --> ⊢ Tendsto (fun n => QQ V (φ n)) atTop (𝓝 (QQ V ψ))
  · refine tendsto_integral_of_dominated_convergence ((Metric.closedBall 0 (max ρ τ)).indicator fun x => (∑ i, ∑ k, (D*‖EE i k‖)^2)/2 + ‖V x‖ * C^2)
      (fun n => ((c1 n).q l).1) ?_ (fun n => .of_forall fun x => ?_) (.of_forall fun x => ?_)
    --> ⊢ Integrable ((Metric.closedBall 0 (max ρ τ)).indicator fun x => (∑ i, ∑ k, (D * ‖EE i k‖) ^ 2) / 2 + ‖V x‖ * C ^ 2) volume
    · exact IntegrableOn.integrable_indicator (Integrable.add (integrableOn_const measure_closedBall_lt_top.ne) ((Integrable.norm (l.l.integrableOn_isCompact (isCompact_closedBall _ _))).mul_const _)) measurableSet_closedBall
    --> n : ℕ;  x : XX
    --> ⊢ ‖qq (V x) (φ n x) (fderiv ℝ (φ n) x)‖ ≤ (Metric.closedBall 0 (max ρ τ)).indicator (fun x => (∑ i, ∑ k, (D * ‖EE i k‖) ^ 2) / 2 + ‖V x‖ * C ^ 2) x
    · unfold indicator; split_ifs with hx
      --> hx : x ∈ Metric.closedBall 0 (max ρ τ)
      --> ⊢ ‖qq (V x) (φ n x) (fderiv ℝ (φ n) x)‖ ≤ (fun x => (∑ i, ∑ k, (D * ‖EE i k‖) ^ 2) / 2 + ‖V x‖ * C ^ 2) x
      · refine (norm_add_le _ _).trans (add_le_add ?_ ?_)
        --> ⊢ ‖(∑ i, Ti i (fderiv ℝ (φ n) x)) / 2‖ ≤ (∑ i, ∑ k, (D * ‖EE i k‖) ^ 2) / 2
        · unfold Ti; rw [Real.norm_of_nonneg (by positivity)]
          --> ⊢ (∑ i, ∑ k, (fderiv ℝ (φ n) x) (EE i k) ^ 2) / 2 ≤ (∑ i, ∑ k, (D * ‖EE i k‖) ^ 2) / 2
          gcongr (∑ i, ∑ k, ?_)/2
          --> k0 : ∀ (n : ℕ) (x : XX), 0 ≤ k✝ n x;  k1 : ∀ (n : ℕ), ∫ (x : XX), k✝ n x = 1
          --> ks : ∀ (n : ℕ), support (k✝ n) ⊆ Metric.ball 0 (1 / (↑n + 1))
          --> ks1 : ∀ (n : ℕ), support (k✝ n) ⊆ Metric.ball 0 1;  kd : ∀ (n : ℕ), ContDiff ℝ (↑⊤) (k✝ n)
          --> kp : ∀ (n : ℕ) (x : Fin 34 → Space) (i j : Fin 34), k✝ n (x ∘ ⇑(Equiv.swap i j)) = k✝ n x
          --> kc : ∀ (n : ℕ), HasCompactSupport (k✝ n)
          --> G : ∀ {F : Type} [inst : NormedAddCommGroup F] [inst_1 : NormedSpace ℝ F] [CompleteSpace F] {f : XX → F}, Continuous f → HasCompactSupport f → (∀ (x : XX), Tendsto (fun n => (k✝ n ⋆[lsmul ℝ ℝ, volume] f) x) atTop (𝓝 (f x))) ∧ ∃ C ρ, ∀ (n : ℕ) (x : XX), ‖(k✝ n ⋆[lsmul ℝ ℝ, volume] f) x‖ ≤ C ∧ (ρ < ‖x‖ → (k✝ n ⋆[lsmul ℝ ℝ, volume] f) x = 0)
          --> t0 : ∀ (x : XX), Tendsto (fun n => (k✝ n ⋆[lsmul ℝ ℝ, volume] ψ) x) atTop (𝓝 (ψ x))
          --> b0 : ∀ (n : ℕ) (x : XX), ‖(k✝ n ⋆[lsmul ℝ ℝ, volume] ψ) x‖ ≤ C ∧ (ρ < ‖x‖ → (k✝ n ⋆[lsmul ℝ ℝ, volume] ψ) x = 0)
          --> d : ∀ (n : ℕ) (x : XX), (k✝ n ⋆[lsmul ℝ ℝ, volume] fderiv ℝ ψ) x = fderiv ℝ (φ n) x;  i : Fin 34
          --> a✝¹ : i ∈ Finset.univ;  k : Fin 3;  a✝ : k ∈ Finset.univ
          --> ⊢ (fderiv ℝ (φ n) x) (EE i k) ^ 2 ≤ (D * ‖EE i k‖) ^ 2
          rw [← sq_abs]; gcongr; /-> ⊢ |(fderiv ℝ (φ n) x) (EE i k)| ≤ D * ‖EE i k‖ -/ exact le_of_opNorm_le _ (b1 n x).1 _
        --> ⊢ ‖V x * φ n x ^ 2‖ ≤ ‖V x‖ * C ^ 2
        · rw [norm_mul, norm_pow]; gcongr; /-> ⊢ ‖φ n x‖ ≤ C -/ exact (b0 n x).1
      --> hx : x ∉ Metric.closedBall 0 (max ρ τ)  ⊢ ‖qq (V x) (φ n x) (fderiv ℝ (φ n) x)‖ ≤ 0
      · rw [mem_closedBall_zero_iff, not_le, max_lt_iff] at hx
        --> hx : ρ < ‖x‖ ∧ τ < ‖x‖
        rw [(b1 n x).2 hx.2, show φ n x = 0 from (b0 n x).2 hx.1]; /-> ⊢ ‖qq (V x) 0 0‖ ≤ 0 -/ simp
    --> x : XX
    --> ⊢ Tendsto (fun n => qq (V x) (φ n x) (fderiv ℝ (φ n) x)) atTop (𝓝 (qq (V x) (ψ x) (fderiv ℝ ψ x)))
    · exact ((tendsto_finset_sum _ fun i _ => ((Tic i).tendsto _).comp (t1 x)).div_const 2).add (((t0 x).pow 2).const_mul _)
  --> n : ℕ;  i j : Fin 34;  a : i ≠ j;  b : ↑i < 17 ↔ ↑j < 17;  x : Fin 34 → Space
  --> ⊢ φ n (x ∘ ⇑(Equiv.swap i j)) = -φ n x
  · simp only [φ, convolution_def]
    --> ⊢ ∫ (t : XX), ((lsmul ℝ ℝ) (k n t)) (ψ (x ∘ ⇑(Equiv.swap i j) - t)) = -∫ (t : XX), ((lsmul ℝ ℝ) (k n t)) (ψ (x - t))
    rw [← SWi i j, ← integral_neg]; congr 1; ext y
    --> y : XX
    --> ⊢ ((lsmul ℝ ℝ) (k n (y ∘ ⇑(Equiv.swap i j)))) (ψ (x ∘ ⇑(Equiv.swap i j) - y ∘ ⇑(Equiv.swap i j))) = -((lsmul ℝ ℝ) (k n y)) (ψ (x - y))
    rw [kp, show x ∘ Equiv.swap i j - y ∘ Equiv.swap i j = (x-y) ∘ Equiv.swap i j from rfl, P i j a b]; /-> ⊢ ((lsmul ℝ ℝ) (k n y)) (-ψ (x - y)) = -((lsmul ℝ ℝ) (k n y)) (ψ (x - y)) -/ simp
def PauliX (i : Fin 34) (ψ : XX → ℝ) := ∀ a b : Fin 34, a ≠ i → b ≠ i → a ≠ b → (a.val < 17 ↔ b.val < 17) → ∀ x, ψ (x ∘ Equiv.swap a b) = -ψ x
def sgn (i j : Fin 34) : ℝ := if j = i then 1 else if (i.val < 17 ↔ j.val < 17) then -1 else 0
lemma antis {i} (P : PauliX i ψ) : Pauli 17 fun x => ∑ j, sgn i j * ψ (x ∘ Equiv.swap i j) := by
  intro a b n s x
  --> a b : Fin 34;  n : a ≠ b;  s : ↑a < 17 ↔ ↑b < 17;  x : Fin 34 → Space
  --> ⊢ (fun x => …) (x ∘ ⇑(Equiv.swap a b)) = -(fun x => ∑ j, sgn i j * ψ (x ∘ ⇑(Equiv.swap i j))) x
  wlog hb : b ≠ i generalizing a b
  --> this : ∀ (a b : Fin 34), a ≠ b → (↑a < 17 ↔ ↑b < 17) → b ≠ i → (fun x => ∑ j, sgn i j * ψ (x ∘ ⇑(Equiv.swap i j))) (x ∘ ⇑(Equiv.swap a b)) = -(fun x => ∑ j, sgn i j * ψ (x ∘ ⇑(Equiv.swap i j))) x
  --> hb : ¬b ≠ i
  · rw [Equiv.swap_comm]; /-> ⊢ … (x ∘ ⇑(Equiv.swap b a)) = … -/ exact this b a n.symm s.symm (by grind)
  --> hb : b ≠ i
  dsimp only
  --> ⊢ ∑ j, sgn i j * ψ ((x ∘ ⇑(Equiv.swap a b)) ∘ ⇑(Equiv.swap i j)) = -∑ j, sgn i j * ψ (x ∘ ⇑(Equiv.swap i j))
  rw [← Equiv.sum_comp (Equiv.swap a b), ← Finset.sum_neg_distrib]
  --> ⊢ ∑ i_1, sgn i ((Equiv.swap a b) i_1) * ψ ((x ∘ ⇑(Equiv.swap a b)) ∘ ⇑(Equiv.swap i ((Equiv.swap a b) i_1))) = ∑ x_1, -(sgn i x_1 * ψ (x ∘ ⇑(Equiv.swap i x_1)))
  refine Finset.sum_congr rfl fun j _ => ?_
  --> j : Fin 34;  x✝ : j ∈ Finset.univ
  --> ⊢ sgn i ((Equiv.swap a b) j) * ψ ((x ∘ ⇑(Equiv.swap a b)) ∘ ⇑(Equiv.swap i ((Equiv.swap a b) j))) = -(sgn i j * ψ (x ∘ ⇑(Equiv.swap i j)))
  by_cases ha : a = i
  --> ha : a = i
  · subst ha
    --> P : PauliX a ψ;  hb : b ≠ a
    --> ⊢ sgn a ((Equiv.swap a b) j) * ψ ((x ∘ ⇑(Equiv.swap a b)) ∘ ⇑(Equiv.swap a ((Equiv.swap a b) j))) = -(sgn a j * ψ (x ∘ ⇑(Equiv.swap a j)))
    by_cases j1 : j = a
    --> j1 : j = a
    · simp [j1, sgn, hb, s, comp_def]
    --> j1 : ¬j = a
    by_cases j2 : j = b
    --> j2 : j = b
    · simp [j2, sgn, hb, s, comp_def]
    --> j2 : ¬j = b
    rw [Equiv.swap_apply_of_ne_of_ne j1 j2]
    --> ⊢ sgn a j * ψ ((x ∘ ⇑(Equiv.swap a b)) ∘ ⇑(Equiv.swap a j)) = -(sgn a j * ψ (x ∘ ⇑(Equiv.swap a j)))
    by_cases t : (a.val < 17 ↔ j.val < 17)
    --> t : ↑a < 17 ↔ ↑j < 17
    · rw [← mul_neg, ← P j b j1 hb j2 (t.symm.trans s)]
      --> ⊢ … = sgn a j * ψ ((x ∘ ⇑(Equiv.swap a j)) ∘ ⇑(Equiv.swap j b))
      congr 2; funext k; simp only [comp]; congr 1; /-> k : Fin 34  ⊢ (Equiv.swap a b) ((Equiv.swap a j) k) = (Equiv.swap a j) ((Equiv.swap j b) k) -/ grind
    --> t : ¬(↑a < 17 ↔ ↑j < 17)
    · simp [sgn, j1, t]
  --> ha : ¬a = i
  · rw [← mul_neg, ← P a b ha hb n s]
    --> ⊢ … = sgn i j * ψ ((x ∘ ⇑(Equiv.swap i j)) ∘ ⇑(Equiv.swap a b))
    congr 1
    --> ⊢ sgn i ((Equiv.swap a b) j) = sgn i j
    · unfold sgn; /-> ⊢ (if (Equiv.swap a b) j = i then 1 else if ↑i < 17 ↔ ↑((Equiv.swap a b) j) < 17 then -1 else 0) = if j = i then 1 else if ↑i < 17 ↔ ↑j < 17 then -1 else 0 -/ grind
    --> ⊢ ψ ((x ∘ ⇑(Equiv.swap a b)) ∘ ⇑(Equiv.swap i ((Equiv.swap a b) j))) = ψ ((x ∘ ⇑(Equiv.swap i j)) ∘ ⇑(Equiv.swap a b))
    · congr 1; funext k; simp only [comp]; congr 1; clear P s; simp only [Equiv.swap_apply_def]; /-> k : Fin 34  ⊢ (long) -/ grind (splits := 40)
lemma farpos (l : LI V) (H : PosQ V) (sy : ∀ i j x, V (x ∘ Equiv.swap i j) = V x) {i} (h : C1 ψ) (P : PauliX i ψ)
    (far : ∀ x ∈ tsupport ψ, ∀ j, j ≠ i → ‖x j‖ < ‖x i‖) : 0 ≤ QQ V ψ := by
  let θ j (x : XX) := sgn i j * ψ (SW i j x)
  have c j : C1 (θ j) := ⟨contDiff_const.mul (h.d.comp (SW i j).contDiff), (h.s.comp_homeomorph (SW i j).toHomeomorph).mul_left⟩
  have d j x : fderiv ℝ (θ j) x = sgn i j • (fderiv ℝ ψ (SW i j x)).comp (SW i j : XX →L[ℝ] XX) :=
    (((h.df _).hasFDerivAt.comp x (SW i j).hasFDerivAt).const_mul _).fderiv
  have A := H (fun x => ∑ j, θ j x) ⟨ContDiff.sum fun j _ => (c j).d, by
    --> ⊢ HasCompactSupport fun x => ∑ j, θ j x
    rw [← Finset.sum_fn]; exact Finset.sum_induction _ HasCompactSupport (fun _ _ => .add) .zero fun j _ => (c j).s⟩ (antis P)
  --> A : 0 ≤ QQ V fun x => ∑ j, θ j x
  have e x : qq (V x) (∑ j, θ j x) (fderiv ℝ (fun x => ∑ j, θ j x) x) = ∑ j, qq (V x) (θ j x) (fderiv ℝ (θ j) x) := by
    obtain ⟨j, hj⟩ := Finite.exists_max fun j => ‖x j‖
    --> j : Fin 34;  hj : ∀ (x_1 : Fin 34), ‖x x_1‖ ≤ ‖x j‖
    have z k (n : k ≠ j) : θ k x = 0 ∧ fderiv ℝ (θ k) x = 0 := by
      have : SW i k x ∉ tsupport ψ := fun m => (hj k).not_gt (by
        --> m : (SW i k) x ∈ tsupport ψ  ⊢ ‖x j‖ < ‖x k‖
        simpa [SWa] using far _ m (Equiv.swap i k j) (by clear * - n; /-> ⊢ (Equiv.swap i k) j ≠ i -/ grind))
      rw [d, fderiv_of_notMem_tsupport ℝ this]; /-> ⊢ θ k x = 0 ∧ sgn i k • 0 ∘SL ↑(SW i k) = 0 -/ simp [θ, image_eq_zero_of_notMem_tsupport this]
    rw [fderiv_fun_sum fun j _ => (c j).df x, Fintype.sum_eq_single j fun k n => (z k n).1, Fintype.sum_eq_single j fun k n => (z k n).2,
      Fintype.sum_eq_single j fun k n => by simp [z k n]]
  have f j : ∫ x, qq (V x) (θ j x) (fderiv ℝ (θ j) x) = sgn i j^2 * QQ V ψ := by
    conv_rhs => rw [QQ, ← SWi i j, ← integral_const_mul]
    --> ⊢ … = ∫ (a : XX), sgn i j ^ 2 * qq (V (a ∘ ⇑(Equiv.swap i j))) (ψ (a ∘ ⇑(Equiv.swap i j))) (fderiv ℝ ψ (a ∘ ⇑(Equiv.swap i j)))
    congr 1; ext x
    --> x : XX
    --> ⊢ qq (V x) (θ j x) (fderiv ℝ (θ j) x) = sgn i j ^ 2 * qq (V (x ∘ ⇑(Equiv.swap i j))) (ψ (x ∘ ⇑(Equiv.swap i j))) (fderiv ℝ ψ (x ∘ ⇑(Equiv.swap i j)))
    have this a k : EE a k ∘ Equiv.swap i j = EE (Equiv.swap i j a) k := by
      funext b; /-> b : Fin 34  ⊢ (EE a k ∘ ⇑(Equiv.swap i j)) b = EE ((Equiv.swap i j) a) k b -/ simp [EE, Pi.single_apply, Equiv.swap_apply_eq_iff]
    rw [d, qq, qq, ← Equiv.sum_comp (Equiv.swap i j)]
    --> ⊢ (∑ i_1, Ti ((Equiv.swap i j) i_1) (sgn i j • fderiv ℝ ψ ((SW i j) x) ∘SL ↑(SW i j))) / 2 + V x * θ j x ^ 2 = sgn i j ^ 2 * ((∑ i_1, Ti i_1 …) / 2 + V (x ∘ ⇑(Equiv.swap i j)) * ψ (x ∘ ⇑(Equiv.swap i j)) ^ 2)
    simp [Ti, SWa, this, sy, θ, mul_pow, ← Finset.mul_sum]; /-> ⊢ (sgn i j ^ 2 * ∑ i_1, ∑ i_2, … (EE i_1 i_2) ^ 2) / 2 + V x * (sgn i j ^ 2 * ψ (x ∘ ⇑(Equiv.swap i j)) ^ 2) = sgn i j ^ 2 * ((∑ i_1, ∑ k, (fderiv ℝ ψ (x ∘ ⇑(Equiv.swap i j))) (EE i_1 k) ^ 2) / 2 + V x * ψ (x ∘ ⇑(Equiv.swap i j)) ^ 2) -/ ring
  simp only [QQ, e] at A
  --> A : 0 ≤ ∫ (x : XX), ∑ j, qq (V x) (θ j x) (fderiv ℝ (θ j) x)
  rw [integral_finset_sum _ fun j _ => (c j).q l] at A
  --> A : 0 ≤ ∑ i, ∫ (a : XX), qq (V a) (θ i a) (fderiv ℝ (θ i) a)
  simp only [f, ← Finset.sum_mul] at A
  --> A : 0 ≤ (∑ i_1, sgn i i_1 ^ 2) * QQ V ψ
  exact nonneg_of_mul_nonneg_right A (Finset.sum_pos' (fun _ _ => sq_nonneg _) ⟨i, by simp [sgn]⟩)
lemma ionize (l : LI V) (H : PosQ V) (sy : ∀ i j x, V (x ∘ Equiv.swap i j) = V x) {i} (h : C1 ψ) (P : PauliX i ψ)
    {W : XX → ℝ} (lW : LI W) (hW : ∀ x y, V x ≤ W (update x i y) + ∑ j, ‖x i - x j‖⁻¹) :
    0 ≤ ∫ x, qq (W x) (ψ x) (fderiv ℝ ψ x) - Ti i (fderiv ℝ ψ x)/2 := by
  obtain ⟨ρ, ρ0, hρ⟩ := h.s.isCompact.isBounded.exists_pos_norm_le
  --> ρ : ℝ;  ρ0 : ρ > 0;  hρ : ∀ x ∈ tsupport ψ, ‖x‖ ≤ ρ
  obtain ⟨v, hv⟩ := exists_norm_eq Space (c := 2*ρ+1) (by positivity)
  --> v : Space;  hv : ‖v‖ = 2 * ρ + 1
  have key (s : ℝ) (hs : s ∈ Ioo 0 1) : 0 ≤ ∫ x, (qq (W x) (ψ x) (fderiv ℝ ψ x) - Ti i (fderiv ℝ ψ x)/2) + s * (Ti i (fderiv ℝ ψ x)/2 + 34 * ψ x^2) := by
    obtain ⟨s0, s1⟩ := hs
    --> s0 : 0 < s;  s1 : s < 1
    let L : XX ≃L[ℝ] XX := (LinearEquiv.piCongrRight fun j => LinearEquiv.smulOfNeZero ℝ Space (if j = i then s else 1) (by split_ifs <;> positivity)).toContinuousLinearEquiv
    have La x j : L x j = (if j = i then s else 1) • x j := rfl
    let M : XX ≃ₜ XX := L.toHomeomorph.trans (.addRight (Pi.single i v))
    have Ma x : M x = update x i (s • x i + v) := by
      funext j; /-> j : Fin 34  ⊢ M x j = update x i (s • x i + v) j -/ by_cases e : j = i <;> simp [M, La, e]
    have c : C1 (ψ ∘ M) := ⟨h.d.comp (L.contDiff.add contDiff_const), h.s.comp_homeomorph M⟩
    have d x : fderiv ℝ (ψ ∘ M) x = (fderiv ℝ ψ (M x)).comp (L : XX →L[ℝ] XX) := ((h.df _).hasFDerivAt.comp x (L.hasFDerivAt.add_const _)).fderiv
    have far x (m : M x ∈ tsupport ψ) j (n : j ≠ i) : 1 ≤ s * (‖x i‖ - ‖x j‖) := by
      have a := (norm_le_pi_norm _ i).trans (hρ _ m)
      --> a : ‖M x i‖ ≤ ρ
      have b := (norm_le_pi_norm _ j).trans (hρ _ m)
      --> b : ‖M x j‖ ≤ ρ
      have e := norm_sub_le (s • x i + v) (s • x i)
      --> e : ‖s • x i + v - s • x i‖ ≤ ‖s • x i + v‖ + ‖s • x i‖
      simp [Ma, n, norm_smul, abs_of_pos s0] at a b e
      --> a : ‖s • x i + v‖ ≤ ρ;  b : ‖x j‖ ≤ ρ;  e : ‖v‖ ≤ ‖s • x i + v‖ + s * ‖x i‖
      nlinarith
    have A := farpos l H sy (i := i) c (fun a b ha hb n t x => by
      --> a b : Fin 34;  ha : a ≠ i;  hb : b ≠ i;  n : a ≠ b;  t : ↑a < 17 ↔ ↑b < 17;  x : Fin 34 → Space
      --> ⊢ (ψ ∘ ⇑M) (x ∘ ⇑(Equiv.swap a b)) = -(ψ ∘ ⇑M) x
      simp only [comp_apply]; rw [← P a b ha hb n t, Ma, Ma]; congr 1; funext k
      --> k : Fin 34
      --> ⊢ update (x ∘ ⇑(Equiv.swap a b)) i (s • (x ∘ ⇑(Equiv.swap a b)) i + v) k = (update x i (s • x i + v) ∘ ⇑(Equiv.swap a b)) k
      simp only [comp, update_apply]; clear * - ha hb; grind) fun x m j n => by
        --> x : XX;  m : x ∈ tsupport (ψ ∘ ⇑M);  j : Fin 34;  n : j ≠ i  ⊢ ‖x j‖ < ‖x i‖
        rw [tsupport_comp_eq_preimage] at m; /-> m : x ∈ ⇑M ⁻¹' tsupport ψ -/ nlinarith [far x m j n]
    --> A : 0 ≤ QQ V (ψ ∘ ⇑M)
    have T (G : XX → ℝ) (I : Integrable G) (le : ∀ x, qq (V x) ((ψ ∘ M) x) (fderiv ℝ (ψ ∘ M) x) ≤ G (M x)) : 0 ≤ ∫ x, G x := by
      obtain ⟨a, a0, e⟩ := mapL L
      --> a : ℝ;  a0 : a > 0;  e : Measure.map (⇑L) volume = ENNReal.ofReal a • volume
      have me : MeasurableEmbedding L := L.toHomeomorph.measurableEmbedding
      have J := (I.comp_add_right (Pi.single i v)).smul_measure (c := .ofReal a) (by simp)
      --> J : Integrable (fun t => G (t + Pi.single i v)) (ENNReal.ofReal a • volume)
      rw [← e, me.integrable_map_iff] at J
      --> J : Integrable ((fun t => G (t + Pi.single i v)) ∘ ⇑L) volume
      have := A.trans ((integral_mono (c.q l) J le).trans_eq (me.integral_map fun x => G (x + Pi.single i v)).symm)
      --> this : 0 ≤ ∫ (y : XX), G (y + Pi.single i v) ∂Measure.map (⇑L) volume
      rw [e, integral_smul_measure, integral_add_right_eq_self, ENNReal.toReal_ofReal a0.le] at this
      --> this : 0 ≤ a • ∫ (x : XX), G x ∂volume
      exact nonneg_of_mul_nonneg_right this a0
    refine T _ (ii h) fun x => ?_
    --> x : XX
    --> ⊢ qq (V x) ((ψ ∘ ⇑M) x) (fderiv ℝ (ψ ∘ ⇑M) x) ≤ qq (W (M x)) (ψ (M x)) (fderiv ℝ ψ (M x)) - Ti i (fderiv ℝ ψ (M x)) / 2 + s * (Ti i (fderiv ℝ ψ (M x)) / 2 + 34 * ψ (M x) ^ 2)
    have e j k : L (EE j k) = (if j = i then s else 1) • EE j k := by
      funext a; rw [La, Pi.smul_apply]; /-> a : Fin 34  ⊢ (if a = i then s else 1) • EE j k a = (if j = i then s else 1) • EE j k a -/ by_cases e : a = j <;> simp [EE, e]
    have f j (m : XX →L[ℝ] ℝ) : Ti j (m.comp (L : XX →L[ℝ] XX)) = Ti j m + if j = i then (s^2-1) * Ti i m else 0 := by
      by_cases z : j = i <;> simp [Ti, e, z, mul_pow, ← Finset.mul_sum]; /-> z : j = i  ⊢ s ^ 2 * ∑ i_1, m (EE i i_1) ^ 2 = ∑ x, m (EE i x) ^ 2 + (s ^ 2 - 1) * ∑ x, m (EE i x) ^ 2 -/ ring
    have g : V x * ψ (M x)^2 ≤ (W (M x) + 34*s) * ψ (M x)^2 := by
      by_cases z : ψ (M x) = 0
      --> z : ψ (M x) = 0
      · simp [z]
      --> z : ¬ψ (M x) = 0
      gcongr; rw [Ma]; refine (hW x _).trans (add_le_add le_rfl ((Finset.sum_le_sum (g := fun _ => s) fun j _ => ?_).trans (by simp)))
      --> j : Fin 34;  x✝ : j ∈ Finset.univ  ⊢ ‖x i - x j‖⁻¹ ≤ s
      by_cases n : j = i
      --> n : j = i
      · simp [n, s0.le]
      --> n : ¬j = i
      have := (far x (subset_tsupport _ z) j n).trans (mul_le_mul_of_nonneg_left (norm_sub_norm_le _ _) s0.le)
      --> this : 1 ≤ s * ‖x i - x j‖
      rw [← one_div]; /-> ⊢ 1 / ‖x i - x j‖ ≤ s -/ exact div_le_of_le_mul₀ (norm_nonneg _) s0.le this
    simp only [qq, d, f, Finset.sum_add_distrib, Finset.sum_ite_eq', Finset.mem_univ, if_true, comp_apply]
    --> ⊢ (∑ x_1, Ti x_1 (fderiv ℝ ψ (M x)) + (s ^ 2 - 1) * Ti i (fderiv ℝ ψ (M x))) / 2 + V x * ψ (M x) ^ 2 ≤ (∑ i, Ti i (fderiv ℝ ψ (M x))) / 2 + W (M x) * ψ (M x) ^ 2 - Ti i (fderiv ℝ ψ (M x)) / 2 + …
    linarith [mul_nonneg (mul_nonneg s0.le (sub_nonneg.2 s1.le)) (Tip i (fderiv ℝ ψ (M x)))]
  have lim (a b : ℝ) (k : ∀ s ∈ Ioo 0 1, 0 ≤ a + s*b) : 0 ≤ a := by
    simpa using ge_of_tendsto (((show Continuous fun s : ℝ => a+s*b by fun_prop).tendsto 0).mono_left nhdsWithin_le_nhds) (eventually_of_mem (Ioo_mem_nhdsGT one_pos) k)
  refine lim _ (∫ x, Ti i (fderiv ℝ ψ x)/2 + 34 * ψ x^2) fun s hs => ?_
  --> s : ℝ;  hs : s ∈ Ioo 0 1
  --> ⊢ 0 ≤ (∫ (x : XX), …) + s * ∫ (x : XX), Ti i (fderiv ℝ ψ x) / 2 + 34 * ψ x ^ 2
  have := key s hs
  --> this : 0 ≤ ∫ (x : XX), qq (W x) (ψ x) (fderiv ℝ ψ x) - Ti i (fderiv ℝ ψ x) / 2 + s * (Ti i (fderiv ℝ ψ x) / 2 + 34 * ψ x ^ 2)
  rwa [integral_add (ii h) (ii h), integral_const_mul] at this
lemma ionize2 (l : LI V) (H : PosQ V) (sy : ∀ i j x, V (x ∘ Equiv.swap i j) = V x) {i} (h : C1 ψ) (P : Pauli 17 ψ)
    {W : XX → ℝ} (lW : LI W) (hW : ∀ x y, V x ≤ W (update x i y) + ∑ j, ‖x i - x j‖⁻¹) {g : Space → ℝ} (dg : ContDiff ℝ 1 g) (pg : ∀ y, 0 < g y) :
    0 ≤ ∫ x, g (x i) * (qq (W x) (ψ x) (fderiv ℝ ψ x) - Ti i (fderiv ℝ ψ x)/2) := by
  obtain ⟨s, ds, e⟩ : ∃ s : Space → ℝ, ContDiff ℝ 1 s ∧ ∀ y, g y = s y^2 := ⟨_, dg.sqrt fun y => (pg y).ne', fun y => (Real.sq_sqrt (pg y).le).symm⟩
  refine (ionize l H sy (ψ := fun x => s (x i) * ψ x) ⟨.mul (by fun_prop) h.d, h.s.mul_left⟩ (fun a b ha hb n t x => by
    --> a b : Fin 34;  ha : a ≠ i;  hb : b ≠ i;  n : a ≠ b;  t : ↑a < 17 ↔ ↑b < 17;  x : Fin 34 → Space
    --> ⊢ (fun x => s (x i) * ψ x) (x ∘ ⇑(Equiv.swap a b)) = -(fun x => s (x i) * ψ x) x
    simp [P a b n t, Equiv.swap_apply_of_ne_of_ne ha.symm hb.symm]) lW hW).trans_eq ?_
  --> ⊢ ∫ (x : XX), qq (W x) (s (x i) * ψ x) (fderiv ℝ (fun x => s (x i) * ψ x) x) - Ti i (fderiv ℝ (fun x => s (x i) * ψ x) x) / 2 = …
  congr 1; ext x
  --> x : XX
  --> ⊢ qq (W x) (s (x i) * ψ x) (fderiv ℝ (fun x => s (x i) * ψ x) x) - Ti i (fderiv ℝ (fun x => s (x i) * ψ x) x) / 2 = g (x i) * (qq (W x) (ψ x) (fderiv ℝ ψ x) - Ti i (fderiv ℝ ψ x) / 2)
  have d : fderiv ℝ (fun x => s (x i) * ψ x) x = _ := (((ds.differentiable one_ne_zero _).hasFDerivAt.comp x (hasFDerivAt_apply i x)).mul (h.df x).hasFDerivAt).fderiv
  --> d : fderiv ℝ (fun x => s (x i) * ψ x) x = (s ∘ fun f => f i) x • fderiv ℝ ψ x + ψ x • fderiv ℝ s (x i) ∘SL ContinuousLinearMap.proj i
  simp only [qq, Fintype.sum_eq_add_sum_compl i]
  --> ⊢ (… + ∑ i_1 ∈ {i}ᶜ, Ti i_1 (fderiv ℝ (fun x => s (x i) * ψ x) x)) / 2 + W x * (s (x i) * ψ x) ^ 2 - Ti i (fderiv ℝ (fun x => s (x i) * ψ x) x) / 2 = g (x i) * ((Ti i (fderiv ℝ ψ x) + ∑ i ∈ {i}ᶜ, Ti i (fderiv ℝ ψ x)) / 2 + W x * ψ x ^ 2 - Ti i (fderiv ℝ ψ x) / 2)
  rw [Finset.sum_congr rfl (g := fun j => s (x i)^2 * Ti j (fderiv ℝ ψ x)), ← Finset.mul_sum, e]
  --> ⊢ (… + s (x i) ^ 2 * ∑ i ∈ {i}ᶜ, Ti i (fderiv ℝ ψ x)) / 2 + W x * (s (x i) * ψ x) ^ 2 - … = s (x i) ^ 2 * …
  · ring
  --> ⊢ ∀ x_1 ∈ {i}ᶜ, Ti x_1 (fderiv ℝ (fun x => s (x i) * ψ x) x) = s (x i) ^ 2 * Ti x_1 (fderiv ℝ ψ x)
  intro j hj
  --> j : Fin 34;  hj : j ∈ {i}ᶜ
  --> ⊢ Ti j (fderiv ℝ (fun x => s (x i) * ψ x) x) = s (x i) ^ 2 * Ti j (fderiv ℝ ψ x)
  have : i ≠ j := Ne.symm (by simpa using hj)
  simp [d, Ti, EE, this, Finset.mul_sum, mul_pow]
end
open MeasureTheory
noncomputable section
open Set Function Filter Topology Asymptotics
section
variable {Ω : Type} {t a b a' b' w : Ω → ℝ}
structure Dm (w f : Ω → ℝ) : Prop where o : f =O[⊤] w
abbrev Bd (f : Ω → ℝ) := Dm (fun _ => 1) f
lemma Dm.mk' (C : ℝ) (h : ∀ x, |a x| ≤ C * w x) : Dm w a :=
  ⟨isBigO_top.2 ⟨|C|, fun x => (h x).trans ((le_abs_self _).trans (abs_mul _ _).le)⟩⟩
lemma Dm.get (h : Dm w a) : ∃ C > 0, ∀ x, |a x| ≤ C * |w x| := by simpa using h.o.exists_pos
lemma Dm.add (h : Dm w a) (k : Dm w b) : Dm w fun x => a x + b x := ⟨h.o.add k.o⟩
lemma Dm.sub (h : Dm w a) (k : Dm w b) : Dm w fun x => a x - b x := ⟨h.o.sub k.o⟩
lemma Dm.bm (h : Bd a) (k : Dm w b) : Dm w fun x => a x * b x := ⟨by simpa only [one_mul] using h.o.mul k.o⟩
lemma Dm.mm (h : Dm w a) (k : Dm w b) : Dm (fun x => w x * w x) fun x => a x * b x := ⟨h.o.mul k.o⟩
lemma Dm.c (c : ℝ) : Bd fun _ : Ω => c := .mk' |c| (by simp)
lemma Dm.sum {ι : Type} {s : Finset ι} {f : ι → Ω → ℝ} (h : ∀ i, Dm w (f i)) : Dm w fun x => ∑ i ∈ s, f i x := by
  classical
  induction s using Finset.induction_on with
  --> ⊢ Dm w fun x => ∑ i ∈ ∅, f i x
  | empty => exact .mk' 0 (by simp)
  --> i : ι;  n : i ∉ s;  ih : Dm w fun x => ∑ i ∈ s, f i x  ⊢ Dm w fun x => ∑ i ∈ insert i s, f i x
  | insert i s n ih => simpa only [Finset.sum_insert n] using (h i).add ih
lemma prodex (ht : Bd t) {d j : Fin 34 → Ω → ℝ} (hd : ∀ i, Bd (d i)) (hj : ∀ i, Bd (j i)) (s : Finset (Fin 34)) :
    ∃ r, Bd r ∧ ∀ x, ∏ i ∈ s, (1 + t x * d i x + t x^2 * j i x) = 1 + t x * ∑ i ∈ s, d i x + t x^2 * r x := by
  induction s using Finset.induction_on with
  --> ⊢ ∃ r, Bd r ∧ ∀ (x : Ω), ∏ i ∈ ∅, (1 + t x * d i x + t x ^ 2 * j i x) = 1 + t x * ∑ i ∈ ∅, d i x + t x ^ 2 * r x
  | empty => exact ⟨_, .c 0, by simp⟩
  | insert i s n ih =>
    --> i : Fin 34;  n : i ∉ s
    --> ih : ∃ r, Bd r ∧ ∀ (x : Ω), ∏ i ∈ s, (1 + t x * d i x + t x ^ 2 * j i x) = 1 + t x * ∑ i ∈ s, d i x + t x ^ 2 * r x
    --> ⊢ ∃ r, Bd r ∧ ∀ (x : Ω), ∏ i ∈ insert i s, (1 + t x * d i x + t x ^ 2 * j i x) = 1 + t x * ∑ i ∈ insert i s, d i x + t x ^ 2 * r x
    obtain ⟨r, hr, e⟩ := ih
    --> r : Ω → ℝ;  hr : Bd r
    --> e : ∀ (x : Ω), ∏ i ∈ s, (1 + t x * d i x + t x ^ 2 * j i x) = 1 + t x * ∑ i ∈ s, d i x + t x ^ 2 * r x
    refine ⟨_, ((hj i).add hr).add (((hd i).add (ht.bm (hj i))).bm ((Dm.sum (s := s) hd).add (ht.bm hr))), fun x => ?_⟩
    --> x : Ω
    --> ⊢ … = 1 + t x * ∑ i ∈ insert i s, d i x + t x ^ 2 * (j i x + r x + (d i x + t x * j i x) * (∑ i ∈ s, d i x + t x * r x))
    rw [Finset.prod_insert n, Finset.sum_insert n, e]; /-> ⊢ (1 + t x * d i x + t x ^ 2 * j i x) * (1 + t x * ∑ i ∈ s, d i x + t x ^ 2 * r x) = 1 + t x * (d i x + ∑ x_1 ∈ s, d x_1 x) + … -/ ring
end
def dc (d e : Space) : ℝ := -inner ℝ d e * ‖d‖⁻¹^3
lemma coulex {d e : Space} {L t : ℝ} (L0 : 0 ≤ L) (h : ‖e‖ ≤ L * ‖d‖) (t0 : 0 < t) (tl : t * L ≤ 1/2) :
    |dc d e| ≤ L * ‖d‖⁻¹ ∧ |(‖d + t • e‖⁻¹ - ‖d‖⁻¹ - t * dc d e)/t^2| ≤ 4*L^2 * ‖d‖⁻¹ := by
  by_cases z : d = 0
  --> z : d = 0
  · have : e = 0 := by simpa [z] using h
    simp [z, this, dc]
  --> z : ¬d = 0
  have a0 := norm_pos_iff.2 z
  --> a0 : 0 < ‖d‖
  constructor
  --> ⊢ |dc d e| ≤ L * ‖d‖⁻¹
  · rw [dc, abs_mul, abs_neg, abs_of_nonneg (a := _^3) (by positivity)]
    --> ⊢ |inner ℝ d e| * ‖d‖⁻¹ ^ 3 ≤ L * ‖d‖⁻¹
    grw [abs_real_inner_le_norm, h]; apply le_of_eq; /-> ⊢ ‖d‖ * (L * ‖d‖) * ‖d‖⁻¹ ^ 3 = L * ‖d‖⁻¹ -/ field_simp
  --> ⊢ |(‖d + t • e‖⁻¹ - ‖d‖⁻¹ - t * dc d e) / t ^ 2| ≤ 4 * L ^ 2 * ‖d‖⁻¹
  have A : |‖d + t • e‖ - ‖d‖| ≤ t * (L * ‖d‖) := by
    grw [abs_norm_sub_norm_le, ← h]; /-> ⊢ ‖d + t • e - d‖ ≤ t * ‖e‖ -/ simp [norm_smul, abs_of_pos t0]
  have B : ‖d‖/2 ≤ ‖d + t • e‖ := by nlinarith [(abs_le.1 A).1]
  have C := norm_add_sq_real d (t • e)
  --> C : ‖d + t • e‖ ^ 2 = ‖d‖ ^ 2 + 2 * inner ℝ d (t • e) + ‖t • e‖ ^ 2
  rw [inner_smul_right, norm_smul, Real.norm_of_nonneg t0.le] at C
  --> C : ‖d + t • e‖ ^ 2 = ‖d‖ ^ 2 + 2 * (t * inner ℝ d e) + (t * ‖e‖) ^ 2
  have e0 := norm_nonneg e
  --> e0 : 0 ≤ ‖e‖
  unfold dc
  --> ⊢ |(‖d + t • e‖⁻¹ - ‖d‖⁻¹ - t * (-inner ℝ d e * ‖d‖⁻¹ ^ 3)) / t ^ 2| ≤ 4 * L ^ 2 * ‖d‖⁻¹
  generalize ‖d + t • e‖ = b, ‖d‖ = a, ‖e‖ = c at *
  --> b a c : ℝ;  h : c ≤ L * a;  a0 : 0 < a;  A : |b - a| ≤ t * (L * a);  B : a / 2 ≤ b
  --> C : b ^ 2 = a ^ 2 + 2 * (t * inner ℝ d e) + (t * c) ^ 2;  e0 : 0 ≤ c
  --> ⊢ |(b⁻¹ - a⁻¹ - t * (-inner ℝ d e * a⁻¹ ^ 3)) / t ^ 2| ≤ 4 * L ^ 2 * a⁻¹
  have b0 : 0 < b := by linarith
  rw [show inner ℝ d e = (b^2 - a^2 - (t*c)^2)/(2*t) by field_simp; /-> ⊢ inner ℝ d e * t * 2 = b ^ 2 - a ^ 2 - t ^ 2 * c ^ 2 -/ linarith]
  --> ⊢ |(b⁻¹ - a⁻¹ - t * (-((b ^ 2 - a ^ 2 - (t * c) ^ 2) / (2 * t)) * a⁻¹ ^ 3)) / t ^ 2| ≤ 4 * L ^ 2 * a⁻¹
  rw [show b⁻¹ - a⁻¹ - t * (-((b^2 - a^2 - (t*c)^2)/(2*t)) * a⁻¹^3) = |b-a|^2 * (1/(a^2*b) + 1/(2*a^3)) - (t*c)^2/(2*a^3) by rw [sq_abs]; field_simp; /-> ⊢ a ^ 2 * (a - b) * 2 - -(b * (b ^ 2 - a ^ 2 - t ^ 2 * c ^ 2)) = (b - a) ^ 2 * (a * 2 + b) - b * t ^ 2 * c ^ 2 -/ ring,
    abs_div, abs_of_nonneg (sq_nonneg t), div_le_iff₀ (by positivity)]
  --> ⊢ ||b - a| ^ 2 * (1 / (a ^ 2 * b) + 1 / (2 * a ^ 3)) - (t * c) ^ 2 / (2 * a ^ 3)| ≤ 4 * L ^ 2 * a⁻¹ * t ^ 2
  refine (abs_sub _ _).trans ?_
  --> ⊢ ||b - a| ^ 2 * (1 / (a ^ 2 * b) + 1 / (2 * a ^ 3))| + |(t * c) ^ 2 / (2 * a ^ 3)| ≤ 4 * L ^ 2 * a⁻¹ * t ^ 2
  rw [abs_of_nonneg (a := _ * _) (by positivity), abs_of_nonneg (a := _ / _) (by positivity)]
  --> ⊢ |b - a| ^ 2 * (1 / (a ^ 2 * b) + 1 / (2 * a ^ 3)) + (t * c) ^ 2 / (2 * a ^ 3) ≤ 4 * L ^ 2 * a⁻¹ * t ^ 2
  calc _ ≤ (t*(L*a))^2 * (1/(a^2*(a/2)) + 1/(2*a^3)) + (t*(L*a))^2/(2*a^3) := by gcongr
    _ = 3*L^2*a⁻¹*t^2 := by field_simp; /-> ⊢ L ^ 2 * (2 ^ 2 + 1 + 1) = L ^ 2 * 2 * 3 -/ ring
    _ ≤ _ := by gcongr; /-> ⊢ 3 ≤ 4 -/ norm_num
def pO : Space := !₂[-0.901, 0.94, 0]
def RB : Fin 10 → Space := ![!₂[-3.357, -0.052, 0], !₂[1.013, -0.947, 0], !₂[3.473, 0.157, 0], !₂[-3.697, -1.213, 1.684], !₂[-3.697, -1.213, -1.684], !₂[-4.641, 1.554, 0], !₂[0.808, -2.147, -1.69], !₂[0.808, -2.147, 1.69], !₂[3.689, 1.27, 1.546], !₂[3.689, 1.27, -1.546]]
def ZB : Fin 10 → ℝ := ![6,6,7,1,1,1,1,1,1,1]
abbrev Nu := Option (Fin 10)
def RN (n : Nu) : Space := n.elim pO RB
def ZN (n : Nu) : ℝ := n.elim 8 ZB
lemma ZNb (n) : 0 ≤ ZN n ∧ ZN n ≤ 8 := by
  rcases n with _ | n
  --> ⊢ 0 ≤ ZN none ∧ ZN none ≤ 8
  · simp [ZN]
  --> n : Fin 10  ⊢ 0 ≤ ZN (some n) ∧ ZN (some n) ≤ 8
  · fin_cases n <;> norm_num [ZN, ZB]
abbrev Ix := Fin 34 × (Fin 34 ⊕ Nu)
def pt (a : Ix) (x : XX) : Space := a.2.elim x RN
@[fun_prop] lemma ptc (a) : Continuous (pt a) := by rcases a with ⟨i, j | n⟩; /-> i j : Fin 34  ⊢ Continuous (pt (i, Sum.inl j)) -/ exacts [continuous_apply j, continuous_const (y := RN n)]
def zz (a : Ix) : ℝ := a.2.elim (fun _ => 1/2) (fun n => -ZN n)
def cl (a : Ix) (x : XX) : ℝ := ‖x a.1 - pt a x‖⁻¹
lemma clp (a x) : 0 ≤ cl a x := by unfold cl; /-> ⊢ 0 ≤ ‖x a.1 - pt a x‖⁻¹ -/ positivity
lemma cll (a) : LI (cl a) := by rcases a with ⟨i, j | n⟩; /-> i j : Fin 34  ⊢ LI (cl (i, Sum.inl j)) -/ exacts [li2 i j, li1 i (RN n)]
def VV (c : ℝ) (x : XX) := c + ∑ a, zz a * cl a x
def Cs (x : XX) := 1 + ∑ a, cl a x
lemma Csp (x) : 1 ≤ Cs x := le_add_of_nonneg_right (Finset.sum_nonneg fun a _ => clp a x)
lemma VVl (c) : LI (VV c) := (LI.c continuous_const).add (.sum fun a => (cll a).ml continuous_const)
lemma Csl : LI Cs := (LI.c continuous_const).add (.sum cll)
lemma coer (c : ℝ) : ∃ C > 0, ∀ ψ, C1 ψ → QQ Cs ψ ≤ 2 * QQ (VV c) ψ + C * ∫ x, ψ x^2 := by
  refine ⟨1e9 + 2*|c|, by positivity, fun ψ h => ?_⟩
  --> ψ : XX → ℝ;  h : C1 ψ  ⊢ QQ Cs ψ ≤ 2 * QQ (VV c) ψ + (1e9 + 2 * |c|) * ∫ (x : XX), ψ x ^ 2
  have I (a : Ix) : Integrable fun x => Ti a.1 (fderiv ℝ ψ x) + (4*900^2 - 2*900*cl a x) * ψ x^2 := by have := cll a; /-> this : LI (cl a) -/ exact ii h
  have A : 0 ≤ ∫ x, (∑ a : Ix, (Ti a.1 (fderiv ℝ ψ x) + (4*900^2 - 2*900*cl a x) * ψ x^2))/90 := by
    rw [integral_div, integral_finset_sum _ fun a _ => I a]
    --> ⊢ 0 ≤ (∑ i, ∫ (a : XX), Ti i.1 (fderiv ℝ ψ a) + (4 * 900 ^ 2 - 2 * 900 * cl i a) * ψ a ^ 2) / 90
    refine div_nonneg (Finset.sum_nonneg ?_) (by norm_num)
    --> ⊢ ∀ i ∈ Finset.univ, 0 ≤ ∫ (a : XX), Ti i.1 (fderiv ℝ ψ a) + (4 * 900 ^ 2 - 2 * 900 * cl i a) * ψ a ^ 2
    rintro ⟨i, j | n⟩ _
    --> i j : Fin 34;  a✝ : (i, Sum.inl j) ∈ Finset.univ
    --> ⊢ 0 ≤ ∫ (a : XX), Ti (i, Sum.inl j).1 (fderiv ℝ ψ a) + (4 * 900 ^ 2 - 2 * 900 * cl (i, Sum.inl j) a) * ψ a ^ 2
    · by_cases e : j = i
      --> e : j = i
      · refine integral_nonneg fun x => ?_
        --> x : XX
        --> ⊢ 0 x ≤ Ti (i, Sum.inl j).1 (fderiv ℝ ψ x) + (4 * 900 ^ 2 - 2 * 900 * cl (i, Sum.inl j) x) * ψ x ^ 2
        have := Tip i (fderiv ℝ ψ x); simp [cl, pt, e]; /-> this : 0 ≤ Ti i (fderiv ℝ ψ x)  ⊢ 0 ≤ Ti i (fderiv ℝ ψ x) + 4 * 900 ^ 2 * ψ x ^ 2 -/ positivity
      --> e : ¬j = i
      exact hyd h i (· j) (by simp [e]) (by norm_num)
    --> i : Fin 34;  n : Nu;  a✝ : (i, Sum.inr n) ∈ Finset.univ
    --> ⊢ 0 ≤ ∫ (a : XX), Ti (i, Sum.inr n).1 (fderiv ℝ ψ a) + (4 * 900 ^ 2 - 2 * 900 * cl (i, Sum.inr n) a) * ψ a ^ 2
    · exact hyd h i (fun _ => RN n) (by simp) (by norm_num)
  have I1 := (integrable_finset_sum .univ fun a _ => I a).div_const 90
  --> I1 : Integrable (fun x => (∑ i, (Ti i.1 (fderiv ℝ ψ x) + (4 * 900 ^ 2 - 2 * 900 * cl i x) * ψ x ^ 2)) / 90) volume
  have I2 := (h.q (VVl c)).const_mul 2
  --> I2 : Integrable (fun x => 2 * qq (VV c x) (ψ x) (fderiv ℝ ψ x)) volume
  refine (le_add_of_nonneg_right A).trans ?_
  --> ⊢ QQ Cs ψ + ∫ (x : XX), (∑ a, (Ti a.1 (fderiv ℝ ψ x) + (4 * 900 ^ 2 - 2 * 900 * cl a x) * ψ x ^ 2)) / 90 ≤ …
  rw [QQ, QQ, ← integral_add (h.q Csl) I1, ← integral_const_mul, ← integral_const_mul, ← integral_add I2 (ii h)]
  --> ⊢ ∫ (a : XX), qq (Cs a) (ψ a) (fderiv ℝ ψ a) + (∑ i, (Ti i.1 (fderiv ℝ ψ a) + (4 * 900 ^ 2 - 2 * 900 * cl i a) * ψ a ^ 2)) / 90 ≤ ∫ (a : XX), 2 * qq (VV c a) (ψ a) (fderiv ℝ ψ a) + (1e9 + 2 * |c|) * ψ a ^ 2
  refine integral_mono ((h.q Csl).add I1) (I2.add (ii h)) fun x => ?_
  --> x : XX
  --> ⊢ qq (Cs x) (ψ x) (fderiv ℝ ψ x) + (∑ i, (Ti i.1 (fderiv ℝ ψ x) + (4 * 900 ^ 2 - 2 * 900 * cl i x) * ψ x ^ 2)) / 90 ≤ 2 * qq (VV c x) (ψ x) (fderiv ℝ ψ x) + (1e9 + 2 * |c|) * ψ x ^ 2
  have B := Finset.sum_le_sum (s := .univ) fun (a : Ix) _ => mul_le_mul_of_nonneg_right (show -9.5 ≤ zz a by
    rcases a with ⟨i, j | n⟩ <;> norm_num [zz]; linarith [ZNb n]) (clp a x)
  --> B : ∑ i, -9.5 * cl i x ≤ ∑ i, zz i * cl i x
  have T (l) : ∑ a : Ix, Ti a.1 l = 45 * ∑ i, Ti i l := by simp [Fintype.sum_prod_type, Finset.mul_sum]
  simp only [qq, Cs, VV, Finset.sum_add_distrib, ← Finset.sum_mul, Finset.sum_sub_distrib, ← Finset.mul_sum, T] at B ⊢
  --> B : -9.5 * ∑ i, cl i x ≤ ∑ i, zz i * cl i x
  --> ⊢ (∑ i, Ti i (fderiv ℝ ψ x)) / 2 + (1 + ∑ a, cl a x) * ψ x ^ 2 + (45 * ∑ i, Ti i (fderiv ℝ ψ x) + ((∑ i, 4) * 900 ^ 2 - 2 * 900 * ∑ a, cl a x) * ψ x ^ 2) / 90 ≤ 2 * ((∑ i, Ti i (fderiv ℝ ψ x)) / 2 + (c + ∑ a, zz a * cl a x) * ψ x ^ 2) + (1e9 + 2 * |c|) * ψ x ^ 2
  simp only [Finset.sum_const, Finset.card_univ, show Fintype.card Ix = 1530 by simp, nsmul_eq_mul]; push_cast
  --> ⊢ … + (45 * ∑ i, Ti i (fderiv ℝ ψ x) + (1530 * 4 * 900 ^ 2 - 2 * 900 * ∑ a, cl a x) * ψ x ^ 2) / 90 ≤ …
  have p := sq_nonneg (ψ x)
  --> p : 0 ≤ ψ x ^ 2
  linarith [mul_le_mul_of_nonneg_right B p, mul_le_mul_of_nonneg_right (neg_abs_le c) p]
lemma qCp (x v l) : 0 ≤ qq (Cs x) v l := by have := Csp x; unfold qq Ti; /-> this : 1 ≤ Cs x  ⊢ 0 ≤ (∑ i, ∑ k, l (EE i k) ^ 2) / 2 + Cs x * v ^ 2 -/ positivity
def dv (F : Space → Space) (y : Space) := ∑ k, fderiv ℝ F y (ee k) k
def AA (F : Space → Space) (x e : XX) : XX := fun i => fderiv ℝ F (x i) (e i)
def VD (F : Space → Space) (x : XX) := ∑ a, zz a * dc (x a.1 - pt a x) (F (x a.1) - F (pt a x))
def bden (c : ℝ) (F : Space → Space) (G : XX → ℝ) (x : XX) (v : ℝ) (l : XX →L[ℝ] ℝ) :=
  (∑ i, dv F (x i) - G x) * qq (VV c x) v l + VD F x * v^2 - ∑ i, ∑ k, (v * fderiv ℝ G x (EE i k) / 2 + l (AA F x (EE i k))) * l (EE i k)
def Ph (F : Space → Space) (t : ℝ) (x : XX) : XX := fun i => x i + t • F (x i)
def DP (F : Space → Space) (t : ℝ) (x : XX) : XX →L[ℝ] XX := .pi fun i => (ContinuousLinearMap.id ℝ Space + t • fderiv ℝ F (x i)).comp (.proj i)
lemma DPa (F t x e) : DP F t x e = e + t • AA F x e := rfl
lemma sing (l : XX →L[ℝ] ℝ) (i) (y : Space) : l (Pi.single i y) = ∑ k, y k * l (EE i k) :=
  lexp (l.comp (ContinuousLinearMap.single ℝ (fun _ => Space) i)) y
lemma det3 (A : Space →L[ℝ] Space) : A.det = (Matrix.of fun i j => A (ee j) i).det := by
  rw [ContinuousLinearMap.det, ← LinearMap.det_toMatrix (EuclideanSpace.basisFun (Fin 3) ℝ).toBasis]
  --> ⊢ ((LinearMap.toMatrix (EuclideanSpace.basisFun (Fin 3) ℝ).toBasis (EuclideanSpace.basisFun (Fin 3) ℝ).toBasis) ↑A).det = …
  congr 1
structure Om (τ : ℝ) where
  t : ℝ
  h0 : 0 < t
  h1 : t ≤ τ
  x : XX
  v : ℝ
  l : XX →L[ℝ] ℝ
set_option maxHeartbeats 2000000 in
lemma expand (c : ℝ) {F : Space → Space} {L : NNReal} (hL : LipschitzWith L F) (zF : ∀ n, F (RN n) = 0) {G : XX → ℝ}
    (bG : Bd G) (bG' : ∀ e, Bd fun x => fderiv ℝ G x e) {τ : ℝ} (hτ : τ * L ≤ 1/2) :
    Dm Om.t (fun o : Om τ => (DP F o.t o.x).det - 1) ∧ ∃ C > 0, ∀ o : Om τ,
    qq (VV c o.x) ((1 + o.t * G o.x) * o.v) ((1 + o.t * G o.x) • o.l.comp (DP F o.t o.x) + o.v • o.t • fderiv ℝ G o.x) / 2
      + qq (VV c o.x) o.v (o.l.comp (DP F o.t o.x)) / 2 + o.t * bden c F G o.x o.v (o.l.comp (DP F o.t o.x))
      ≤ (DP F o.t o.x).det * qq (VV c (Ph F o.t o.x)) o.v o.l + C * o.t^2 * qq (Cs o.x) o.v o.l := by
  have bt : Bd (Om.t (τ := τ)) := .mk' τ fun o => by simp [abs_of_pos o.h0, o.h1]
  have nA y (e : Space) : ‖fderiv ℝ F y e‖ ≤ L * ‖e‖ := ContinuousLinearMap.le_of_opNorm_le _ (norm_fderiv_le_of_lipschitz ℝ hL) _
  have m i a b : Bd fun o : Om τ => fderiv ℝ F (o.x i) (ee a) b := .mk' (L * ‖ee a‖) fun o => by
    --> i : Fin 34;  a b : Fin 3;  o : Om τ  ⊢ |((fderiv ℝ F (o.x i)) (ee a)).ofLp b| ≤ ↑L * ‖ee a‖ * 1
    rw [mul_one]; /-> ⊢ |((fderiv ℝ F (o.x i)) (ee a)).ofLp b| ≤ ↑L * ‖ee a‖ -/ exact (PiLp.norm_apply_le _ b).trans (nA _ _)
  have bd i : Bd fun o : Om τ => dv F (o.x i) := .sum fun k => m i k k
  have mi i a b c d := ((m i a c).bm (m i b d)).sub ((m i a d).bm (m i b c))
  --> mi : ∀ (i : Fin 34) (a b c d : Fin 3), Dm (fun x => 1) fun x => ((fderiv ℝ F (x.x i)) (ee a)).ofLp c * ((fderiv ℝ F (x.x i)) (ee b)).ofLp d - ((fderiv ℝ F (x.x i)) (ee a)).ofLp d * ((fderiv ℝ F (x.x i)) (ee b)).ofLp c
  obtain ⟨j, bj, ej⟩ := prodex bt bd (fun i => (((mi i 0 1 0 1).add (mi i 0 2 0 2)).add (mi i 1 2 1 2)).add (bt.bm
    ((((m i 0 0).bm (mi i 1 2 1 2)).sub ((m i 0 1).bm (mi i 1 2 0 2))).add ((m i 0 2).bm (mi i 1 2 0 1))))) .univ
  --> j : Om τ → ℝ;  bj : Bd j
  have eJ (o : Om τ) : (DP F o.t o.x).det = 1 + o.t * ∑ i, dv F (o.x i) + o.t^2 * j o := by
    rw [← ej, DP, ContinuousLinearMap.det_pi]; refine Finset.prod_congr rfl fun i _ => ?_
    --> i : Fin 34;  x✝ : i ∈ Finset.univ  ⊢ (long)
    rw [det3, Matrix.det_fin_three]; simp [dv, Fin.sum_univ_three, ee]; ring
  clear ej mi
  have bD := Dm.sum (s := .univ) bd
  --> bD : Dm (fun x => 1) fun x => ∑ i, dv F (x.x i)
  constructor
  --> ⊢ Dm Om.t fun o => (DP F o.t o.x).det - 1
  · convert (bD.add (bt.bm bj)).bm ⟨isBigO_refl Om.t _⟩ using 2; rw [eJ]; /-> x✝ : Om τ  ⊢ 1 + x✝.t * ∑ i, dv F (x✝.x i) + x✝.t ^ 2 * j x✝ - 1 = (∑ i, dv F (x✝.x i) + x✝.t * j x✝) * x✝.t -/ ring
  --> ⊢ ∃ C > 0, ∀ (o : Om τ), qq (VV c o.x) ((1 + o.t * G o.x) * o.v) ((1 + o.t * G o.x) • o.l ∘SL DP F o.t o.x + o.v • o.t • fderiv ℝ G o.x) / 2 + qq (VV c o.x) o.v (o.l ∘SL DP F o.t o.x) / 2 + o.t * bden c F G o.x o.v (o.l ∘SL DP F o.t o.x) ≤ (DP F o.t o.x).det * qq (VV c (Ph F o.t o.x)) o.v o.l + C * o.t ^ 2 * qq (Cs o.x) o.v o.l
  have Tp (l) : 0 ≤ ∑ i, Ti i l := Finset.sum_nonneg fun i _ => Tip i l
  let w (o : Om τ) := √(2 * qq (Cs o.x) o.v o.l)
  have ww o : w o * w o = 2 * qq (Cs o.x) o.v o.l := Real.mul_self_sqrt (by linarith [qCp o.x o.v o.l])
  have bv : Dm w Om.v := .mk' 1 fun o => by
    --> o : Om τ  ⊢ |o.v| ≤ 1 * w o
    rw [one_mul]; apply Real.abs_le_sqrt; unfold qq; /-> ⊢ o.v ^ 2 ≤ 2 * ((∑ i, Ti i o.l) / 2 + Cs o.x * o.v ^ 2) -/ nlinarith only [Tp o.l, Csp o.x, sq_nonneg o.v]
  have b0 i k : Dm w fun o => o.l (EE i k) := .mk' 1 fun o => by
    --> i : Fin 34;  k : Fin 3;  o : Om τ  ⊢ |o.l (EE i k)| ≤ 1 * w o
    rw [one_mul]; apply Real.abs_le_sqrt
    --> ⊢ o.l (EE i k) ^ 2 ≤ 2 * qq (Cs o.x) o.v o.l
    have a : _ ≤ Ti i o.l := Finset.single_le_sum (f := fun k => o.l (EE i k)^2) (fun _ _ => sq_nonneg _) (Finset.mem_univ k)
    --> a : o.l (EE i k) ^ 2 ≤ Ti i o.l
    have b := Finset.single_le_sum (fun i _ => Tip i o.l) (Finset.mem_univ i)
    --> b : Ti i o.l ≤ ∑ x, Ti x o.l
    unfold qq; /-> ⊢ o.l (EE i k) ^ 2 ≤ 2 * ((∑ i, Ti i o.l) / 2 + Cs o.x * o.v ^ 2) -/ nlinarith only [a, b, Csp o.x, sq_nonneg o.v]
  have bl (u : Om τ → XX) (K : Fin 34 → ℝ) (h : ∀ o i, ‖u o i‖ ≤ K i) : Dm w fun o => o.l (u o) := by
    have e o : o.l (u o) = ∑ i, ∑ k, u o i k * o.l (EE i k) := by simp only [← sing, ← map_sum, Finset.univ_sum_single]
    simp only [e]
    --> ⊢ Dm w fun o => ∑ x, ∑ x_1, (u o x).ofLp x_1 * o.l (EE x x_1)
    exact .sum fun i => .sum fun k => .bm (.mk' (K i) fun o => by rw [mul_one]; exact (PiLp.norm_apply_le _ k).trans (h o i)) (b0 i k)
  have b1 e := bl (fun o => AA F o.x e) _ fun o i => nA _ (e i)
  --> b1 : ∀ (e : XX), Dm w fun o => o.l (AA F o.x e)
  have b2 e := bl (fun o => AA F o.x (AA F o.x e)) _ fun o i => (nA _ _).trans (mul_le_mul_of_nonneg_left (nA _ (e i)) L.2)
  --> b2 : ∀ (e : XX), Dm w fun o => o.l (AA F o.x (AA F o.x e))
  have cx {f : XX → ℝ} (h : Bd f) : Bd fun o : Om τ => f o.x := ⟨h.o.comp_tendsto (k := Om.x) tendsto_top⟩
  have K i k : ∃ r, Dm (fun o => w o * w o) r ∧ ∀ o : Om τ,
      ((1 + o.t * G o.x) • o.l.comp (DP F o.t o.x) + o.v • o.t • fderiv ℝ G o.x) (EE i k)^2/4
      + (1/4 + o.t * (∑ i, dv F (o.x i) - G o.x)/2) * o.l.comp (DP F o.t o.x) (EE i k)^2
      - o.t * ((o.v * fderiv ℝ G o.x (EE i k) / 2 + o.l.comp (DP F o.t o.x) (AA F o.x (EE i k))) * o.l.comp (DP F o.t o.x) (EE i k))
      - (DP F o.t o.x).det/2 * o.l (EE i k)^2 = o.t^2 * r o := by
    have ξ := b0 i k; have β := b1 (EE i k); have η := ξ.add (bt.bm β)
    --> ξ : Dm w fun o => o.l (EE i k);  β : Dm w fun o => o.l (AA F o.x (EE i k))
    --> η : Dm w fun x => x.l (EE i k) + x.t * x.l (AA F x.x (EE i k))
    have m := ((cx bG).bm η).add ((cx (bG' (EE i k))).bm bv)
    --> m : Dm w fun x => G x.x * (x.l (EE i k) + x.t * x.l (AA F x.x (EE i k))) + (fderiv ℝ G x.x) (EE i k) * x.v
    have hb := (Dm.c (1/2)).bm (β.mm β)
    --> hb : Dm (fun x => w x * w x) fun x => 1 / 2 * (x.l (AA F x.x (EE i k)) * x.l (AA F x.x (EE i k)))
    refine ⟨_, (((((Dm.c (1/4)).bm (m.mm m)).sub (η.mm (b2 (EE i k)))).sub hb).add (bD.bm ((ξ.mm β).add (bt.bm hb)))).sub ((Dm.c (1/2)).bm (bj.bm (ξ.mm ξ))), fun o => ?_⟩
    --> o : Om τ  ⊢ (long)
    simp only [eJ, ContinuousLinearMap.add_apply, ContinuousLinearMap.smul_apply, ContinuousLinearMap.comp_apply, DPa, map_add, map_smul, smul_eq_mul]; ring
  choose r br er using K
  --> r : Fin 34 → Fin 3 → Om τ → ℝ;  br : ∀ (i : Fin 34) (k : Fin 3), Dm (fun o => w o * w o) (r i k)
  --> er : ∀ (i : Fin 34) (k : Fin 3) (o : Om τ), ((1 + o.t * G o.x) • o.l ∘SL DP F o.t o.x + o.v • o.t • fderiv ℝ G o.x) (EE i k) ^ 2 / 4 + (1 / 4 + o.t * (∑ i, dv F (o.x i) - G o.x) / 2) * (o.l ∘SL DP F o.t o.x) (EE i k) ^ 2 - o.t * ((o.v * (fderiv ℝ G o.x) (EE i k) / 2 + (o.l ∘SL DP F o.t o.x) (AA F o.x (EE i k))) * (o.l ∘SL DP F o.t o.x) (EE i k)) - (DP F o.t o.x).det / 2 * o.l (EE i k) ^ 2 = o.t ^ 2 * r i k o
  have ce (a : Ix) (o : Om τ) := coulex L.coe_nonneg (hL.norm_sub_le (o.x a.1) (pt a o.x)) o.h0 ((mul_le_mul_of_nonneg_right o.h1 L.2).trans hτ)
  --> ce : ∀ (a : Ix) (o : Om τ), |dc (o.x a.1 - pt a o.x) (F (o.x a.1) - F (pt a o.x))| ≤ ↑L * ‖o.x a.1 - pt a o.x‖⁻¹ ∧ |(‖o.x a.1 - pt a o.x + o.t • (F (o.x a.1) - F (pt a o.x))‖⁻¹ - ‖o.x a.1 - pt a o.x‖⁻¹ - o.t * dc (o.x a.1 - pt a o.x) (F (o.x a.1) - F (pt a o.x))) / o.t ^ 2| ≤ 4 * ↑L ^ 2 * ‖o.x a.1 - pt a o.x‖⁻¹
  have up (a : Ix) {f : Om τ → ℝ} (C : ℝ) (h : ∀ o, |f o| ≤ C * cl a o.x) : Dm (fun o => Cs o.x) f := ⟨(Dm.mk' C h).o.trans (Dm.mk' 1 fun o => by
    --> a : Ix;  f : Om τ → ℝ;  C : ℝ;  h : ∀ (o : Om τ), |f o| ≤ C * cl a o.x;  o : Om τ
    --> ⊢ |cl a o.x| ≤ 1 * Cs o.x
    rw [abs_of_nonneg (clp _ _), Cs]; linarith [Finset.single_le_sum (fun a _ => clp a o.x) (Finset.mem_univ a)]).o⟩
  have V0 : Dm (fun o : Om τ => Cs o.x) fun o => VV c o.x := .add (.mk' |c| fun o => le_mul_of_one_le_right (abs_nonneg _) (Csp _))
    (.sum fun a => (Dm.c _).bm (up a 1 fun o => by simp [abs_of_nonneg (clp _ _)]))
  have V1 : Dm (fun o : Om τ => Cs o.x) fun o => VD F o.x := .sum fun a => (Dm.c _).bm (up a _ fun o => (ce a o).1)
  obtain ⟨p, V2, ep⟩ : ∃ p, Dm (fun o : Om τ => Cs o.x) p ∧ ∀ o, VV c (Ph F o.t o.x) = VV c o.x + o.t * VD F o.x + o.t^2 * p o := by
    refine ⟨_, .sum (s := .univ) fun a => (Dm.c (zz a)).bm (up a _ fun o => (ce a o).2), fun o => ?_⟩
    --> o : Om τ
    --> ⊢ VV c (Ph F o.t o.x) = VV c o.x + o.t * VD F o.x + o.t ^ 2 * ∑ i, zz i * ((‖o.x i.1 - pt i o.x + o.t • (F (o.x i.1) - F (pt i o.x))‖⁻¹ - ‖o.x i.1 - pt i o.x‖⁻¹ - o.t * dc (o.x i.1 - pt i o.x) (F (o.x i.1) - F (pt i o.x))) / o.t ^ 2)
    simp only [VV, VD, Finset.mul_sum, add_assoc, ← Finset.sum_add_distrib]
    --> ⊢ c + ∑ a, zz a * cl a (Ph F o.t o.x) = c + ∑ x, (zz x * cl x o.x + (o.t * (zz x * dc (o.x x.1 - pt x o.x) (F (o.x x.1) - F (pt x o.x))) + o.t ^ 2 * (zz x * ((‖o.x x.1 - pt x o.x + o.t • (F (o.x x.1) - F (pt x o.x))‖⁻¹ - ‖o.x x.1 - pt x o.x‖⁻¹ - o.t * dc (o.x x.1 - pt x o.x) (F (o.x x.1) - F (pt x o.x))) / o.t ^ 2))))
    refine congrArg _ (Finset.sum_congr rfl fun a _ => ?_)
    --> a : Ix;  x✝ : a ∈ Finset.univ
    --> ⊢ zz a * cl a (Ph F o.t o.x) = zz a * cl a o.x + (o.t * (zz a * dc (o.x a.1 - pt a o.x) (F (o.x a.1) - F (pt a o.x))) + o.t ^ 2 * (zz a * ((‖o.x a.1 - pt a o.x + o.t • (F (o.x a.1) - F (pt a o.x))‖⁻¹ - ‖o.x a.1 - pt a o.x‖⁻¹ - o.t * dc (o.x a.1 - pt a o.x) (F (o.x a.1) - F (pt a o.x))) / o.t ^ 2)))
    have : Ph F o.t o.x a.1 - pt a (Ph F o.t o.x) = o.x a.1 - pt a o.x + o.t • (F (o.x a.1) - F (pt a o.x)) := by
      rcases a with ⟨i, j | n⟩ <;> simp only [pt, Ph, Sum.elim_inl, Sum.elim_inr, zF] <;> module
    rw [cl, cl, this, mul_left_comm (o.t^2), mul_div_cancel₀ _ (pow_pos o.h0 2).ne']; /-> ⊢ zz a * … = zz a * ‖o.x a.1 - pt a o.x‖⁻¹ + (o.t * (zz a * …) + zz a * (‖o.x a.1 - pt a o.x + o.t • (F (o.x a.1) - F (pt a o.x))‖⁻¹ - ‖o.x a.1 - pt a o.x‖⁻¹ - o.t * dc (o.x a.1 - pt a o.x) (F (o.x a.1) - F (pt a o.x)))) -/ ring
  have mv {f : Om τ → ℝ} (h : Dm (fun o => Cs o.x) f) : Dm (fun o => w o * w o) fun o => f o * o.v^2 :=
    ⟨(h.o.mul (isBigO_refl (fun o : Om τ => o.v^2) _)).trans (Dm.mk' (1/2) fun o => by
      --> f : Om τ → ℝ;  h : Dm (fun o => Cs o.x) f;  o : Om τ  ⊢ |Cs o.x * o.v ^ 2| ≤ 1 / 2 * (w o * w o)
      have := Csp o.x; rw [ww, qq, abs_of_nonneg (by positivity)]; linarith [Tp o.l]).o⟩
  obtain ⟨C, C0, hC⟩ := ((Dm.sum (s := .univ) fun i => Dm.sum (s := .univ) (br i)).sub (mv ((V2.add ((bj.sub ((Dm.c (1/2)).bm ((cx bG).bm (cx bG)))).bm V0)).add ((bD.add (bt.bm bj)).bm (V1.add (bt.bm V2)))))).get
  --> C : ℝ;  C0 : C > 0
  --> hC : ∀ (x : Om τ), |∑ i, ∑ i_1, r i i_1 x - (p x + (j x - 1 / 2 * (G x.x * G x.x)) * VV c x.x + (∑ i, dv F (x.x i) + x.t * j x) * (VD F x.x + x.t * p x)) * x.v ^ 2| ≤ C * |w x * w x|
  refine ⟨2*C, by positivity, fun o => ?_⟩
  --> o : Om τ  ⊢ … ≤ … + 2 * C * o.t ^ 2 * qq (Cs o.x) o.v o.l
  have A := mul_le_mul_of_nonneg_left (le_of_abs_le (hC o)) (sq_nonneg o.t)
  --> A : o.t ^ 2 * (∑ i, ∑ i_1, r i i_1 o - (p o + (j o - 1 / 2 * (G o.x * G o.x)) * VV c o.x + (∑ i, dv F (o.x i) + o.t * j o) * (VD F o.x + o.t * p o)) * o.v ^ 2) ≤ o.t ^ 2 * (C * |w o * w o|)
  rw [abs_mul_self, ww] at A
  --> A : … ≤ o.t ^ 2 * (C * (2 * qq (Cs o.x) o.v o.l))
  have B := Fintype.sum_congr _ _ fun i => Fintype.sum_congr _ _ fun k => er i k o
  --> B : ∑ a, ∑ a_1, (((1 + o.t * G o.x) • o.l ∘SL DP F o.t o.x + o.v • o.t • fderiv ℝ G o.x) (EE a a_1) ^ 2 / 4 + (1 / 4 + o.t * (∑ i, dv F (o.x i) - G o.x) / 2) * (o.l ∘SL DP F o.t o.x) (EE a a_1) ^ 2 - o.t * ((o.v * (fderiv ℝ G o.x) (EE a a_1) / 2 + (o.l ∘SL DP F o.t o.x) (AA F o.x (EE a a_1))) * (o.l ∘SL DP F o.t o.x) (EE a a_1)) - (DP F o.t o.x).det / 2 * o.l (EE a a_1) ^ 2) = ∑ a, ∑ a_1, o.t ^ 2 * r a a_1 o
  simp only [Finset.sum_sub_distrib, Finset.sum_add_distrib, ← Finset.mul_sum, ← Finset.sum_div] at B
  --> B : (∑ i, ∑ i_1, … (EE i i_1) ^ 2) / 4 + … * ∑ i, ∑ i_1, (o.l ∘SL DP F o.t o.x) (EE i i_1) ^ 2 - o.t * ∑ i, ∑ i_1, (o.v * (fderiv ℝ G o.x) (EE i i_1) / 2 + (o.l ∘SL DP F o.t o.x) (AA F o.x (EE i i_1))) * (o.l ∘SL DP F o.t o.x) (EE i i_1) - (DP F o.t o.x).det / 2 * ∑ i, ∑ i_1, o.l (EE i i_1) ^ 2 = o.t ^ 2 * ∑ i, ∑ i_1, r i i_1 o
  simp only [bden, qq, Ti, ep, eJ] at A B ⊢
  --> A : … ≤ o.t ^ 2 * (C * (2 * ((∑ i, ∑ k, o.l (EE i k) ^ 2) / 2 + Cs o.x * o.v ^ 2)))
  --> B : … - (1 + o.t * ∑ i, dv F (o.x i) + o.t ^ 2 * j o) / 2 * ∑ i, ∑ i_1, o.l (EE i i_1) ^ 2 = o.t ^ 2 * ∑ i, ∑ i_1, r i i_1 o
  --> ⊢ (long)
  linear_combination A + B
lemma VDl {F : Space → Space} {L : NNReal} (hL : LipschitzWith L F) : LI (VD F) := by
  have := hL.continuous
  --> this : Continuous F
  refine .sum fun a => .ml continuous_const ⟨((cll a).ml (continuous_const (y := (L:ℝ)))).l.mono (Measurable.aestronglyMeasurable (by unfold dc; fun_prop)) (.of_forall fun x => ?_)⟩
  --> a : Ix;  x : XX  ⊢ ‖dc (x a.1 - pt a x) (F (x a.1) - F (pt a x))‖ ≤ ‖↑L * cl a x‖
  exact (coulex (t := 1/(2*L+1)) L.coe_nonneg (hL.norm_sub_le (x a.1) (pt a x)) (by positivity) (by field_simp; linarith)).1.trans (le_abs_self _)
lemma bint {c F G φ} (dF : ContDiff ℝ 1 F) (sF : HasCompactSupport F) (dG : ContDiff ℝ 1 G) (h : C1 φ) : Integrable fun x => bden c F G x (φ x) (fderiv ℝ φ x) := by
  obtain ⟨L, hL⟩ := dF.lipschitzWith_of_hasCompactSupport sF one_ne_zero
  --> L : NNReal;  hL : LipschitzWith L F
  have := VDl hL; have := VVl c; have := dF.continuous_fderiv one_ne_zero; have := dG.continuous_fderiv one_ne_zero; have := dG.continuous
  --> this✝³ : LI (VD F);  this✝² : LI (VV c);  this✝¹ : Continuous (fderiv ℝ F)
  --> this✝ : Continuous (fderiv ℝ G);  this : Continuous G
  unfold bden dv AA; /-> ⊢ Integrable (fun x => (∑ i, ∑ k, ((fderiv ℝ F (x i)) (ee k)).ofLp k - G x) * qq (VV c x) (φ x) (fderiv ℝ φ x) + VD F x * φ x ^ 2 - ∑ i, ∑ k, (φ x * (fderiv ℝ G x) (EE i k) / 2 + (fderiv ℝ φ x) fun i_1 => (fderiv ℝ F (x i_1)) (EE i k i_1)) * (fderiv ℝ φ x) (EE i k)) volume -/ exact ii h
set_option maxHeartbeats 2000000 in
lemma variation {c F G} (dF : ContDiff ℝ 1 F) (sF : HasCompactSupport F) (zF : ∀ n, F (RN n) = 0) (dG : ContDiff ℝ 1 G)
    (bG : Bd G) (bG' : ∀ e, Bd fun x => fderiv ℝ G x e) (sG : ∀ i j x, G (x ∘ Equiv.swap i j) = G x) (H : PosQ (VV c))
    (NM : ∀ ε > 0, ∃ ψ, C1 ψ ∧ Pauli 17 ψ ∧ ∫ x, ψ x^2 = 1 ∧ QQ (VV c) ψ ≤ ε) (κ : ℝ) {δ : ℝ} (hδ : 0 < δ) :
    ∃ φ, C1 φ ∧ Pauli 17 φ ∧ κ * QQ (VV c) φ + ∫ x, bden c F G x (φ x) (fderiv ℝ φ x) < δ * ∫ x, φ x^2 := by
  obtain ⟨L, hL⟩ := dF.lipschitzWith_of_hasCompactSupport sF one_ne_zero
  --> L : NNReal;  hL : LipschitzWith L F
  obtain ⟨bJ, C, C0, hC⟩ := expand c hL zF bG bG' (τ := 1/(2*L+1)) (by field_simp; /-> ⊢ 2 * ↑L ≤ 2 * ↑L + 1 -/ linarith)
  --> bJ : Dm Om.t fun o => (DP F o.t o.x).det - 1;  C : ℝ;  C0 : C > 0
  --> hC : ∀ (o : Om (1 / (2 * ↑L + 1))), qq (VV c o.x) ((1 + o.t * G o.x) * o.v) ((1 + o.t * G o.x) • o.l ∘SL DP F o.t o.x + o.v • o.t • fderiv ℝ G o.x) / 2 + qq (VV c o.x) o.v (o.l ∘SL DP F o.t o.x) / 2 + o.t * bden c F G o.x o.v (o.l ∘SL DP F o.t o.x) ≤ (DP F o.t o.x).det * qq (VV c (Ph F o.t o.x)) o.v o.l + C * o.t ^ 2 * qq (Cs o.x) o.v o.l
  obtain ⟨D, -, hD⟩ := bJ.get
  --> D : ℝ;  hD : ∀ (x : Om (1 / (2 * ↑L + 1))), |(DP F x.t x.x).det - 1| ≤ D * |x.t|
  obtain ⟨K, K0, hK⟩ := coer c
  --> K : ℝ;  K0 : K > 0;  hK : ∀ (ψ : XX → ℝ), C1 ψ → QQ Cs ψ ≤ 2 * QQ (VV c) ψ + K * ∫ (x : XX), ψ x ^ 2
  have sm (a : ℝ) {b : ℝ} (h : 0 < b) : ∀ᶠ t in 𝓝 (0:ℝ), t * a < b := ((continuous_mul_const a).tendsto' 0 0 (by simp)).eventually_lt_const h
  obtain ⟨t, t0, t1, t2, t3, t4, t5⟩ := ((eventually_lt_nhds (show (0:ℝ) < 1/(2*L+1) by positivity)).and ((sm L one_half_pos).and ((sm D one_half_pos).and ((sm (κ + 2*C*(1/(2*L+1))) one_half_pos).and (sm (2*(1+2*C*(2+K))+C*K) hδ))))).exists_gt
  --> t : ℝ;  t0 : 0 < t;  t1 : t < 1 / (2 * ↑L + 1);  t2 : t * ↑L < 1 / 2;  t3 : t * D < 1 / 2
  --> t4 : t * (κ + 2 * C * (1 / (2 * ↑L + 1))) < 1 / 2;  t5 : t * (2 * (1 + 2 * C * (2 + K)) + C * K) < δ
  obtain ⟨ψ, h, P, n1, q1⟩ := NM (min 1 (t^2)) (by positivity)
  --> ψ : (Fin 34 → Space) → ℝ;  h : C1 ψ;  P : Pauli 17 ψ;  n1 : ∫ (x : Fin 34 → Space), ψ x ^ 2 = 1
  --> q1 : QQ (VV c) ψ ≤ min 1 (t ^ 2)
  obtain ⟨q1, q2⟩ := le_min_iff.1 q1
  --> q1 : QQ (VV c) ψ ≤ 1;  q2 : QQ (VV c) ψ ≤ t ^ 2
  have J x : 1/2 ≤ (DP F t x).det ∧ (DP F t x).det ≤ 2 := by
    have := abs_le.1 (hD ⟨t, t0, t1.le, x, 0, 0⟩)
    --> this : -(D * |{ t := t, h0 := t0, h1 := ⋯, x := x, v := 0, l := 0 }.t|) ≤ (DP F { t := t, h0 := t0, h1 := ⋯, x := x, v := 0, l := 0 }.t { t := t, h0 := t0, h1 := ⋯, x := x, v := 0, l := 0 }.x).det - 1 ∧ (DP F { t := t, h0 := t0, h1 := ⋯, x := x, v := 0, l := 0 }.t { t := t, h0 := t0, h1 := ⋯, x := x, v := 0, l := 0 }.x).det - 1 ≤ D * |{ t := t, h0 := t0, h1 := ⋯, x := x, v := 0, l := 0 }.t|
    simp only [abs_of_pos t0] at this; /-> this : -(D * t) ≤ (DP F t x).det - 1 ∧ (DP F t x).det - 1 ≤ D * t -/ constructor <;> linarith only [this.1, this.2, t3]
  have ap : ApproximatesLinearOn (Ph F t) (ContinuousLinearEquiv.refl ℝ XX : XX →L[ℝ] XX) univ (1/2) := by
    intro x _ y _
    --> x : XX;  a✝¹ : x ∈ univ;  y : XX;  a✝ : y ∈ univ
    --> ⊢ ‖Ph F t x - Ph F t y - ↑(ContinuousLinearEquiv.refl ℝ XX) (x - y)‖ ≤ ↑(1 / 2) * ‖x - y‖
    refine (pi_norm_le_iff_of_nonneg (by positivity)).2 fun i => ?_
    --> i : Fin 34
    --> ⊢ ‖(Ph F t x - Ph F t y - ↑(ContinuousLinearEquiv.refl ℝ XX) (x - y)) i‖ ≤ ↑(1 / 2) * ‖x - y‖
    change ‖x i + t • F (x i) - (y i + t • F (y i)) - (x i - y i)‖ ≤ 1/2 * ‖x - y‖
    rw [show x i + t • F (x i) - (y i + t • F (y i)) - (x i - y i) = t • (F (x i) - F (y i)) by module, norm_smul, Real.norm_of_nonneg t0.le]
    --> ⊢ t * ‖F (x i) - F (y i)‖ ≤ 1 / 2 * ‖x - y‖
    grw [hL.norm_sub_le, ← mul_assoc, t2.le]; gcongr; /-> ⊢ ‖x i - y i‖ ≤ ‖x - y‖ -/ exact norm_le_pi_norm (x-y) i
  obtain ⟨M, eM⟩ : ∃ M : XX ≃ₜ XX, ⇑M = Ph F t := ⟨ap.toHomeomorph _ (.inr (by simp; norm_num)), rfl⟩
  have dM x : HasFDerivAt M (DP F t x) x := eM ▸ hasFDerivAt_pi.2 fun i =>
    HasFDerivAt.comp (g := fun y => y + t • F y) x ((hasFDerivAt_id _).add ((dF.differentiable one_ne_zero _).hasFDerivAt.const_smul t)) (hasFDerivAt_apply i x)
  have cov {f : XX → ℝ} (I : Integrable f) : Integrable (fun x => (DP F t x).det * f (M x)) ∧ ∫ x, f x = ∫ x, (DP F t x).det * f (M x) := by
    have a := integral_image_eq_integral_abs_det_fderiv_smul volume .univ (fun x _ => (dM x).hasFDerivWithinAt) M.injective.injOn f
    --> a : ∫ (x : XX) in ⇑M '' univ, f x = ∫ (x : XX) in univ, |(DP F t x).det| • f (M x)
    have b := (integrableOn_image_iff_integrableOn_abs_det_fderiv_smul volume .univ (fun x _ => (dM x).hasFDerivWithinAt) M.injective.injOn f).1 I.integrableOn
    --> b : IntegrableOn (fun x => |(DP F t x).det| • f (M x)) univ volume
    simpa [fun x => abs_of_pos (one_half_pos.trans_le (J x).1)] using And.intro b a
  have k : C1 (ψ ∘ M) := ⟨h.d.comp (by rw [eM]; unfold Ph; fun_prop), h.s.comp_homeomorph M⟩
  have Pk : Pauli 17 (ψ ∘ M) := fun i j a b x => by rw [eM]; /-> i j : Fin 34;  a : i ≠ j;  b : ↑i < 17 ↔ ↑j < 17;  x : Fin 34 → Space  ⊢ (ψ ∘ Ph F t) (x ∘ ⇑(Equiv.swap i j)) = -(ψ ∘ Ph F t) x -/ exact P i j a b (Ph F t x)
  have dk x := ((h.df _).hasFDerivAt.comp x (dM x)).fderiv
  --> dk : ∀ (x : XX), fderiv ℝ (ψ ∘ ⇑M) x = fderiv ℝ ψ (M x) ∘SL DP F t x
  refine ⟨_, k, Pk, ?_⟩
  --> ⊢ κ * QQ (VV c) (ψ ∘ ⇑M) + ∫ (x : XX), bden c F G x ((ψ ∘ ⇑M) x) (fderiv ℝ (ψ ∘ ⇑M) x) < δ * ∫ (x : Fin 34 → Space), (ψ ∘ ⇑M) x ^ 2
  have eφ x : ψ (M x) = (ψ ∘ M) x := rfl
  generalize ψ ∘ M = φ at *
  --> φ : XX → ℝ;  k : C1 φ;  Pk : Pauli 17 φ
  --> dk : ∀ (x : XX), fderiv ℝ φ x = fderiv ℝ ψ (M x) ∘SL DP F t x;  eφ : ∀ (x : XX), ψ (M x) = φ x
  --> ⊢ κ * QQ (VV c) φ + ∫ (x : XX), bden c F G x (φ x) (fderiv ℝ φ x) < δ * ∫ (x : Fin 34 → Space), φ x ^ 2
  have k2 : C1 fun x => (1 + t * G x) * φ x := ⟨.mul (by fun_prop) k.d, k.s.mul_left⟩
  have p2 := H _ k2 fun i j a b x => by simp only [Pk i j a b, sG, mul_neg]
  --> p2 : 0 ≤ QQ (VV c) fun x => (1 + t * G x) * φ x
  have p1 := H _ k Pk
  --> p1 : 0 ≤ QQ (VV c) φ
  obtain ⟨i1, e1⟩ := cov (h.q (VVl c))
  --> i1 : Integrable (fun x => (DP F t x).det * qq (VV c (M x)) (ψ (M x)) (fderiv ℝ ψ (M x))) volume
  --> e1 : ∫ (x : XX), qq (VV c x) (ψ x) (fderiv ℝ ψ x) = ∫ (x : XX), (DP F t x).det * qq (VV c (M x)) (ψ (M x)) (fderiv ℝ ψ (M x))
  obtain ⟨i2, e2⟩ := cov (h.q Csl)
  --> i2 : Integrable (fun x => (DP F t x).det * qq (Cs (M x)) (ψ (M x)) (fderiv ℝ ψ (M x))) volume
  --> e2 : ∫ (x : XX), qq (Cs x) (ψ x) (fderiv ℝ ψ x) = ∫ (x : XX), (DP F t x).det * qq (Cs (M x)) (ψ (M x)) (fderiv ℝ ψ (M x))
  obtain ⟨i3, e3⟩ := cov (f := fun x => ψ x^2) (ii h)
  --> i3 : Integrable (fun x => (DP F t x).det * ψ (M x) ^ 2) volume
  --> e3 : ∫ (x : XX), ψ x ^ 2 = ∫ (x : XX), (DP F t x).det * ψ (M x) ^ 2
  have N : 1 ≤ 2 * ∫ x, φ x^2 := by
    rw [← n1, e3, ← integral_const_mul]
    --> ⊢ ∫ (x : XX), (DP F t x).det * ψ (M x) ^ 2 ≤ ∫ (a : XX), 2 * φ a ^ 2
    exact integral_mono i3 (ii k) fun x => by simp only [eφ]; gcongr; /-> x : XX  ⊢ (DP F t x).det ≤ 2 -/ exact (J x).2
  have a1 := (k2.q (VVl c)).div_const 2
  --> a1 : Integrable (fun x => qq (VV c x) ((1 + t * G x) * φ x) (fderiv ℝ (fun x => (1 + t * G x) * φ x) x) / 2) volume
  have a2 := (k.q (VVl c)).div_const 2
  --> a2 : Integrable (fun x => qq (VV c x) (φ x) (fderiv ℝ φ x) / 2) volume
  have a3 := (bint (c := c) dF sF dG k).const_mul t
  --> a3 : Integrable (fun x => t * bden c F G x (φ x) (fderiv ℝ φ x)) volume
  have a4 := i2.const_mul (2*C*t^2)
  --> a4 : Integrable (fun x => 2 * C * t ^ 2 * ((DP F t x).det * qq (Cs (M x)) (ψ (M x)) (fderiv ℝ ψ (M x)))) volume
  have a5 := (k.q Csl).const_mul (C*t^2)
  --> a5 : Integrable (fun x => C * t ^ 2 * qq (Cs x) (φ x) (fderiv ℝ φ x)) volume
  have A := integral_mono ((a1.fun_add a2).fun_add a3) ((i1.fun_add a4).fun_add a5) fun x => by
    --> x : XX
    --> ⊢ qq (VV c x) ((1 + t * G x) * φ x) (fderiv ℝ (fun x => (1 + t * G x) * φ x) x) / 2 + qq (VV c x) (φ x) (fderiv ℝ φ x) / 2 + t * bden c F G x (φ x) (fderiv ℝ φ x) ≤ (DP F t x).det * qq (VV c (M x)) (ψ (M x)) (fderiv ℝ ψ (M x)) + 2 * C * t ^ 2 * ((DP F t x).det * qq (Cs (M x)) (ψ (M x)) (fderiv ℝ ψ (M x))) + C * t ^ 2 * qq (Cs x) (φ x) (fderiv ℝ φ x)
    have d : fderiv ℝ (fun x => (1 + t * G x) * φ x) x = _ := ((((dG.differentiable one_ne_zero x).hasFDerivAt.const_mul t).const_add 1).mul (k.df x).hasFDerivAt).fderiv
    --> d : fderiv ℝ (fun x => (1 + t * G x) * φ x) x = (1 + t * G x) • fderiv ℝ φ x + φ x • t • fderiv ℝ G x
    have := hC ⟨t, t0, t1.le, x, φ x, fderiv ℝ ψ (M x)⟩
    simp only [← dk, ← eM, d, eφ] at this ⊢
    --> this : qq (VV c x) ((1 + t * G x) * φ x) ((1 + t * G x) • fderiv ℝ φ x + φ x • t • fderiv ℝ G x) / 2 + qq (VV c x) (φ x) (fderiv ℝ φ x) / 2 + t * bden c F G x (φ x) (fderiv ℝ φ x) ≤ (DP F t x).det * qq (VV c (M x)) (φ x) (fderiv ℝ ψ (M x)) + C * t ^ 2 * qq (Cs x) (φ x) (fderiv ℝ ψ (M x))
    --> ⊢ qq (VV c x) ((1 + t * G x) * φ x) ((1 + t * G x) • fderiv ℝ φ x + φ x • t • fderiv ℝ G x) / 2 + … + … ≤ (DP F t x).det * qq (VV c (M x)) (φ x) (fderiv ℝ ψ (M x)) + 2 * C * t ^ 2 * ((DP F t x).det * qq (Cs (M x)) (φ x) (fderiv ℝ ψ (M x))) + …
    have B (v l m) : qq (Cs x) v l ≤ qq (Cs (M x)) v l + qq (Cs x) v m := by
      unfold qq; /-> ⊢ (∑ i, Ti i l) / 2 + Cs x * v ^ 2 ≤ (∑ i, Ti i l) / 2 + Cs (M x) * v ^ 2 + ((∑ i, Ti i m) / 2 + Cs x * v ^ 2) -/ nlinarith only [Csp (M x), sq_nonneg v, Finset.sum_nonneg (s := .univ) fun i _ => Tip i m]
    have B' := mul_le_mul_of_nonneg_right (J x).1 (qCp (M x) (φ x) (fderiv ℝ ψ (M x)))
    --> B' : 1 / 2 * qq (Cs (M x)) (φ x) (fderiv ℝ ψ (M x)) ≤ (DP F t x).det * qq (Cs (M x)) (φ x) (fderiv ℝ ψ (M x))
    linear_combination this + C*t^2 * B (φ x) (fderiv ℝ ψ (M x)) (fderiv ℝ φ x) + 2*C*t^2*B'
  --> A : ∫ (x : XX), qq (VV c x) ((1 + t * G x) * φ x) (fderiv ℝ (fun x => (1 + t * G x) * φ x) x) / 2 + qq (VV c x) (φ x) (fderiv ℝ φ x) / 2 + t * bden c F G x (φ x) (fderiv ℝ φ x) ≤ ∫ (x : XX), (DP F t x).det * qq (VV c (M x)) (ψ (M x)) (fderiv ℝ ψ (M x)) + 2 * C * t ^ 2 * ((DP F t x).det * qq (Cs (M x)) (ψ (M x)) (fderiv ℝ ψ (M x))) + C * t ^ 2 * qq (Cs x) (φ x) (fderiv ℝ φ x)
  rw [integral_add (a1.fun_add a2) a3, integral_add a1 a2, integral_add (i1.fun_add a4) a5, integral_add i1 a4] at A
  simp only [integral_div, integral_const_mul, ← e1, ← e2] at A
  --> A : (∫ (a : XX), qq (VV c a) ((1 + t * G a) * φ a) (fderiv ℝ (fun x => (1 + t * G x) * φ x) a)) / 2 + (∫ (a : XX), qq (VV c a) (φ a) (fderiv ℝ φ a)) / 2 + t * ∫ (a : XX), bden c F G a (φ a) (fderiv ℝ φ a) ≤ ((∫ (x : XX), qq (VV c x) (ψ x) (fderiv ℝ ψ x)) + 2 * C * t ^ 2 * ∫ (x : XX), qq (Cs x) (ψ x) (fderiv ℝ ψ x)) + C * t ^ 2 * ∫ (a : XX), qq (Cs a) (φ a) (fderiv ℝ φ a)
  have c1 := hK _ h; have c2 := hK _ k
  --> c1 : QQ Cs ψ ≤ 2 * QQ (VV c) ψ + K * ∫ (x : XX), ψ x ^ 2
  --> c2 : QQ Cs φ ≤ 2 * QQ (VV c) φ + K * ∫ (x : XX), φ x ^ 2
  rw [n1] at c1
  --> c1 : QQ Cs ψ ≤ 2 * QQ (VV c) ψ + K * 1
  have N0 : 0 < ∫ x, φ x^2 := by linarith only [N]
  unfold QQ at *
  --> NM : ∀ ε > 0, ∃ ψ, C1 ψ ∧ Pauli 17 ψ ∧ ∫ (x : Fin 34 → Space), ψ x ^ 2 = 1 ∧ ∫ (x : XX), qq (VV c x) (ψ x) (fderiv ℝ ψ x) ≤ ε
  --> hK : ∀ (ψ : XX → ℝ), C1 ψ → ∫ (x : XX), qq (Cs x) (ψ x) (fderiv ℝ ψ x) ≤ (2 * ∫ (x : XX), qq (VV c x) (ψ x) (fderiv ℝ ψ x)) + K * ∫ (x : XX), ψ x ^ 2
  --> q1✝ : ∫ (x : XX), qq (VV c x) (ψ x) (fderiv ℝ ψ x) ≤ min 1 (t ^ 2)
  --> q1 : ∫ (x : XX), qq (VV c x) (ψ x) (fderiv ℝ ψ x) ≤ 1
  --> q2 : ∫ (x : XX), qq (VV c x) (ψ x) (fderiv ℝ ψ x) ≤ t ^ 2
  --> p2 : 0 ≤ ∫ (x : XX), qq (VV c x) ((fun x => (1 + t * G x) * φ x) x) (fderiv ℝ (fun x => (1 + t * G x) * φ x) x)
  --> p1 : 0 ≤ ∫ (x : XX), qq (VV c x) (φ x) (fderiv ℝ φ x)
  --> c1 : ∫ (x : XX), qq (Cs x) (ψ x) (fderiv ℝ ψ x) ≤ (2 * ∫ (x : XX), qq (VV c x) (ψ x) (fderiv ℝ ψ x)) + K * 1
  --> c2 : ∫ (x : XX), qq (Cs x) (φ x) (fderiv ℝ φ x) ≤ (2 * ∫ (x : XX), qq (VV c x) (φ x) (fderiv ℝ φ x)) + K * ∫ (x : XX), φ x ^ 2
  --> ⊢ (κ * ∫ (x : XX), qq (VV c x) (φ x) (fderiv ℝ φ x)) + … < δ * ∫ (x : Fin 34 → Space), φ x ^ 2
  refine lt_of_mul_lt_mul_left ?_ t0.le
  --> ⊢ t * (… + …) < t * (δ * ∫ (x : Fin 34 → Space), φ x ^ 2)
  linear_combination A + p2/2 + q2 + 2*C*t^2*c1 + 4*C*t^2*q1 + C*t^2*c2 + mul_le_mul_of_nonneg_right t4.le p1 + 2*C*t*mul_le_mul_of_nonneg_right t1.le p1 + t^2*(1+2*C*(2+K))*N + t * mul_lt_mul_of_pos_right t5 N0
end
open MeasureTheory
noncomputable section
open Set Function Filter Topology
def v1 (y : Space) := -∑ n, ZN n * ‖y - RN n‖⁻¹
def vi (i : Fin 34) (x : XX) := v1 (x i) + ∑ j, ‖x i - x j‖⁻¹
lemma vil (i) : LI (vi i) := by unfold vi v1; simp only [neg_add_eq_sub]; /-> ⊢ LI fun x => ∑ j, ‖x i - x j‖⁻¹ - ∑ n, ZN n * ‖x i - RN n‖⁻¹ -/ li
lemma VVe (c x) : VV c x = c + ∑ i, ((∑ j, ‖x i - x j‖⁻¹)/2 + v1 (x i)) := by
  simp only [VV, Fintype.sum_prod_type, Fintype.sum_sum_type, zz, cl, pt, Sum.elim_inl, Sum.elim_inr, v1, neg_mul, Finset.sum_neg_distrib, one_div_mul_eq_div, Finset.sum_div]
lemma VVs (c) (i j) (x : XX) : VV c (x ∘ Equiv.swap i j) = VV c x := by
  rw [VVe, VVe]; congr 1
  --> ⊢ ∑ i_1, ((∑ j_1, ‖(x ∘ ⇑(Equiv.swap i j)) i_1 - (x ∘ ⇑(Equiv.swap i j)) j_1‖⁻¹) / 2 + v1 ((x ∘ ⇑(Equiv.swap i j)) i_1)) = ∑ i, ((∑ j, ‖x i - x j‖⁻¹) / 2 + v1 (x i))
  refine Fintype.sum_equiv (Equiv.swap i j) _ _ fun a => ?_
  --> a : Fin 34
  --> ⊢ (∑ j_1, ‖(x ∘ ⇑(Equiv.swap i j)) a - (x ∘ ⇑(Equiv.swap i j)) j_1‖⁻¹) / 2 + v1 ((x ∘ ⇑(Equiv.swap i j)) a) = (∑ j_1, ‖x ((Equiv.swap i j) a) - x j_1‖⁻¹) / 2 + v1 (x ((Equiv.swap i j) a))
  congr 2; /-> ⊢ ∑ j_1, ‖(x ∘ ⇑(Equiv.swap i j)) a - (x ∘ ⇑(Equiv.swap i j)) j_1‖⁻¹ = ∑ j_1, ‖x ((Equiv.swap i j) a) - x j_1‖⁻¹ -/ exact Fintype.sum_equiv (Equiv.swap i j) _ _ fun b => rfl
lemma VVu (c i x y) : VV c (update x i y) - vi i (update x i y) = VV c x - vi i x := by
  have e x : VV c x - vi i x = c + ∑ a : Fin 33, ((∑ b : Fin 33, ‖x (i.succAbove a) - x (i.succAbove b)‖⁻¹)/2 + v1 (x (i.succAbove a))) := by
    simp only [VVe, vi, Fin.sum_univ_succAbove _ i, Finset.sum_add_distrib, ← Finset.sum_div, sub_self, norm_zero, inv_zero, norm_sub_rev (x i)]; /-> ⊢ c + ((0 + ∑ x_1, ‖x (i.succAbove x_1) - x i‖⁻¹) / 2 + v1 (x i) + ((∑ x_1, ‖x (i.succAbove x_1) - x i‖⁻¹ + ∑ x_1, ∑ i_1, ‖x (i.succAbove x_1) - x (i.succAbove i_1)‖⁻¹) / 2 + ∑ x_1, v1 (x (i.succAbove x_1)))) - (v1 (x i) + (0 + ∑ x_1, ‖x (i.succAbove x_1) - x i‖⁻¹)) = c + ((∑ x_1, ∑ i_1, ‖x (i.succAbove x_1) - x (i.succAbove i_1)‖⁻¹) / 2 + ∑ x_1, v1 (x (i.succAbove x_1))) -/ ring
  simp only [e, update_of_ne (Fin.succAbove_ne i _)]
lemma VVp (c x) : (molecule 34 17 nuclei).potential x - c = VV (nuclearRepulsion nuclei - c) x := by
  have a y : v1 y = -(nuclei.map fun n => n.1 / ‖y - n.2‖).sum := by
    simp [v1, nuclei, ZN, RN, ZB, RB, pO, Fin.sum_univ_succ, div_eq_mul_inv]; ring
  have b : ∑ i, ∑ j, ‖x i - x j‖⁻¹ = (∑ i, ∑ j ∈ Finset.Iio i, ‖x i - x j‖⁻¹) + ∑ i, ∑ j ∈ Finset.Iio i, ‖x i - x j‖⁻¹ := by
    simp only [← Finset.filter_gt_eq_Iio, Finset.sum_filter]
    --> ⊢ ∑ i, ∑ j, ‖x i - x j‖⁻¹ = (∑ x_1, ∑ a, if a < x_1 then ‖x x_1 - x a‖⁻¹ else 0) + ∑ x_1, ∑ a, if a < x_1 then ‖x x_1 - x a‖⁻¹ else 0
    conv_rhs => rhs; rw [Finset.sum_comm]
    --> ⊢ ∑ i, ∑ j, ‖x i - x j‖⁻¹ = … + ∑ y, ∑ x_1, if y < x_1 then ‖x x_1 - x y‖⁻¹ else 0
    simp only [← Finset.sum_add_distrib]
    --> ⊢ ∑ i, ∑ j, ‖x i - x j‖⁻¹ = ∑ x_1, ∑ x_2, ((if x_2 < x_1 then ‖x x_1 - x x_2‖⁻¹ else 0) + if x_1 < x_2 then ‖x x_2 - x x_1‖⁻¹ else 0)
    refine Fintype.sum_congr _ _ fun i => Fintype.sum_congr _ _ fun j => ?_
    --> i j : Fin 34
    --> ⊢ ‖x i - x j‖⁻¹ = (if j < i then ‖x i - x j‖⁻¹ else 0) + if i < j then ‖x j - x i‖⁻¹ else 0
    rcases lt_trichotomy i j with h | h | h
    --> h : i < j
    · simp [h, h.not_gt, norm_sub_rev]
    --> h : i = j
    · simp [h]
    --> h : j < i
    · simp [h, h.not_gt]
  simp only [molecule, coulomb, VVe, a, Finset.sum_add_distrib, Finset.sum_sub_distrib, ← Finset.sum_div, b, one_div, Finset.sum_neg_distrib]; /-> ⊢ ∑ x_1, ∑ x_2 < x_1, ‖x x_1 - x x_2‖⁻¹ - ∑ x_1, (List.map (fun n => n.1 / ‖x x_1 - n.2‖) nuclei).sum + nuclearRepulsion nuclei - c = nuclearRepulsion nuclei - c + ((∑ i, ∑ j < i, ‖x i - x j‖⁻¹ + ∑ i, ∑ j < i, ‖x i - x j‖⁻¹) / 2 + -∑ x_1, (List.map (fun n => n.1 / ‖x x_1 - n.2‖) nuclei).sum) -/ ring
lemma aene (c : Space) : ∀ᵐ x : XX, ∀ i, x i ≠ c := ae_all_iff.2 fun i => Measure.ae_eval_ne (fun _ : Fin 34 => (volume : Measure Space)) i c
lemma aeinj : ∀ᵐ x : XX, ∀ i j, i ≠ j → x i ≠ x j := by
  refine ae_all_iff.2 fun i => ae_all_iff.2 fun j => ae_all_iff.2 fun n => ?_
  --> i j : Fin 34;  n : i ≠ j  ⊢ ∀ᵐ (a : XX), a i ≠ a j
  refine measure_eq_zero_iff_ae_notMem.1 (Measure.addHaar_submodule volume (LinearMap.eqLocus (.proj i : XX →ₗ[ℝ] Space) (.proj j)) fun h => ?_)
  --> h : (LinearMap.proj i).eqLocus (LinearMap.proj j) = ⊤  ⊢ False
  have : EE j 0 i = EE j 0 j := Submodule.eq_top_iff'.1 h (EE j 0)
  simpa [EE, n, ee] using congrArg (fun v : Space => v 0) this
def sS (r : ℝ) := 4/0.0000571^3 * (max (0.0000571 - r) 0 * max (0.0000571 - r) 0 * (0.0001142 + r))
def SS (x : XX) := ∑ i, sS ‖x i - pO‖ * ‖x i - pO‖⁻¹
lemma SSl : LI SS := by unfold SS sS; /-> ⊢ LI fun x => ∑ i, 4 / 571e-7 ^ 3 * (max (571e-7 - ‖x i - pO‖) 0 * max (571e-7 - ‖x i - pO‖) 0 * (1142e-7 + ‖x i - pO‖)) * ‖x i - pO‖⁻¹ -/ li
lemma SSe : ∀ᵐ x : XX, spreadCharge 8 pO 0.0000571 x = SS x := by
  filter_upwards [aene pO] with x h
  --> x : XX;  h : ∀ (i : Fin 34), x i ≠ pO
  refine Fintype.sum_congr _ _ fun i => ?_
  --> i : Fin 34
  --> ⊢ (if ‖x i - pO‖ < 571e-7 then 8 / ‖x i - pO‖ - 8 * (3 * 571e-7 ^ 2 - ‖x i - pO‖ ^ 2) / (2 * 571e-7 ^ 3) else 0) = sS ‖x i - pO‖ * ‖x i - pO‖⁻¹
  have := norm_sub_pos_iff.2 (h i)
  --> this : 0 < ‖x i - pO‖
  unfold sS; split_ifs with a
  --> a : ‖x i - pO‖ < 571e-7
  --> ⊢ … = 4 / 571e-7 ^ 3 * (max (571e-7 - ‖x i - pO‖) 0 * max (571e-7 - ‖x i - pO‖) 0 * (1142e-7 + ‖x i - pO‖)) * ‖x i - pO‖⁻¹
  · rw [max_eq_left (by linarith)]; field_simp; /-> ⊢ 8 * (571e-7 ^ 3 * 2 - ‖x i - pO‖ * (3 * 571e-7 ^ 2 - ‖x i - pO‖ ^ 2)) = 2 * 4 * (571e-7 - ‖x i - pO‖) ^ 2 * (1142e-7 + ‖x i - pO‖) -/ ring
  --> a : ¬‖x i - pO‖ < 571e-7
  --> ⊢ 0 = 4 / 571e-7 ^ 3 * (max (571e-7 - ‖x i - pO‖) 0 * max (571e-7 - ‖x i - pO‖) 0 * (1142e-7 + ‖x i - pO‖)) * ‖x i - pO‖⁻¹
  · rw [max_eq_right (by linarith)]; /-> ⊢ 0 = 4 / 571e-7 ^ 3 * (0 * 0 * (1142e-7 + ‖x i - pO‖)) * ‖x i - pO‖⁻¹ -/ simp
lemma QQadd {V W ψ} (h : C1 ψ) (a : LI V) (b : LI W) : QQ (fun x => V x + W x) ψ = QQ V ψ + ∫ x, W x * ψ x^2 := by
  rw [QQ, QQ, ← integral_add (h.q a) (ii h)]; /-> ⊢ ∫ (x : XX), qq (V x + W x) (ψ x) (fderiv ℝ ψ x) = ∫ (a : XX), qq (V a) (ψ a) (fderiv ℝ ψ a) + W a * ψ a ^ 2 -/ simp only [qq, add_mul, add_assoc]
lemma stC {S : Particles 34} {ψ} (h : S.IsState ψ) : C1 ψ := ⟨h.1.of_le (by simp), h.2.1⟩
lemma enQ {S : Particles 34} {V ψ} {E : ℝ} (m : S.mass = fun _ => 1) (l : LI V) (e : ∀ᵐ x, S.potential x - E = V x) (h : S.IsState ψ) : S.energy ψ = QQ V ψ + E := by
  have := QQadd (stC h) l (.c (continuous_const (y := E)))
  --> this : QQ (fun x => V x + E) ψ = QQ V ψ + ∫ (x : XX), E * ψ x ^ 2
  rw [integral_const_mul, h.2.2.2, mul_one] at this
  --> this : QQ (fun x => V x + E) ψ = QQ V ψ + E
  rw [← this]; refine integral_congr_ae (e.mono fun x hx => ?_)
  --> x : Fin 34 → Space;  hx : S.potential x - E = V x
  --> ⊢ (fun x => kinetic S.mass ψ x + S.potential x * ψ x ^ 2) x = (fun x => qq ((fun x => V x + E) x) (ψ x) (fderiv ℝ ψ x)) x
  simp only [← hx, kinetic, m, qq, Ti, EE, ee, Finset.sum_div, mul_one, sub_add_cancel]
lemma posQ {V} (l : LI V) (H : ∀ ψ, (molecule 34 17 nuclei).IsState ψ → 0 ≤ QQ V ψ) : PosQ V := by
  refine mollify l fun ψ d s P => ?_
  --> ψ : XX → ℝ;  d : ContDiff ℝ (↑⊤) ψ;  s : HasCompactSupport ψ;  P : Pauli 17 ψ  ⊢ 0 ≤ QQ V ψ
  have h : C1 ψ := ⟨d.of_le (by simp), s⟩
  rcases (integral_nonneg (f := fun x => ψ x^2) (μ := volume) fun x => sq_nonneg (ψ x)).eq_or_lt with z | z
  --> z : 0 = ∫ (x : XX), ψ x ^ 2
  · refine integral_nonneg_of_ae (((integral_eq_zero_iff_of_nonneg (fun x => sq_nonneg (ψ x)) (ii h)).1 z.symm).mono fun x hx => ?_)
    --> x : XX;  hx : (fun x => ψ x ^ 2) x = 0 x  ⊢ 0 x ≤ (fun x => qq (V x) (ψ x) (fderiv ℝ ψ x)) x
    simp only [qq, Ti, hx, Pi.zero_apply, mul_zero]; /-> ⊢ 0 ≤ (∑ i, ∑ k, (fderiv ℝ ψ x) (EE i k) ^ 2) / 2 + 0 -/ positivity
  --> z : 0 < ∫ (x : XX), ψ x ^ 2
  obtain ⟨c, hc⟩ : ∃ c : ℝ, c^2 = (∫ x, ψ x^2)⁻¹ := ⟨_, Real.sq_sqrt (by positivity)⟩
  have := H (fun x => c * ψ x) ⟨contDiff_const.mul d, s.mul_left, fun i j a b x => by simp only [P i j a b, mul_neg], by
    --> ⊢ ∫ (x : Fin 34 → Space), (fun x => c * ψ x) x ^ 2 = 1
    simp only [mul_pow, integral_const_mul, hc, inv_mul_cancel₀ z.ne']⟩
  --> this : 0 ≤ QQ V fun x => c * ψ x
  refine nonneg_of_mul_nonneg_right (this.trans_eq ?_) (inv_pos.2 z)
  --> ⊢ (QQ V fun x => c * ψ x) = (∫ (x : XX), ψ x ^ 2)⁻¹ * QQ V ψ
  rw [← hc, QQ, QQ, ← integral_const_mul]; congr 1; ext x
  --> x : XX  ⊢ qq (V x) (c * ψ x) (fderiv ℝ (fun x => c * ψ x) x) = c ^ 2 * qq (V x) (ψ x) (fderiv ℝ ψ x)
  simp [fderiv_const_mul (h.df x), qq, Ti, mul_pow, ← Finset.mul_sum]; /-> ⊢ (c ^ 2 * ∑ i, ∑ i_1, (fderiv ℝ ψ x) (EE i i_1) ^ 2) / 2 + V x * (c ^ 2 * ψ x ^ 2) = c ^ 2 * ((∑ i, ∑ k, (fderiv ℝ ψ x) (EE i k) ^ 2) / 2 + V x * ψ x ^ 2) -/ ring
lemma reduce {U : ℝ} (U0 : 0 ≤ U) (H : ∀ c, PosQ (VV c) → (∀ ε > 0, ∃ ψ, C1 ψ ∧ Pauli 17 ψ ∧ ∫ x, ψ x^2 = 1 ∧ QQ (VV c) ψ ≤ ε) →
    ∃ φ, C1 φ ∧ Pauli 17 φ ∧ QQ (VV c) φ + ∫ x, SS x * φ x^2 < U * ∫ x, φ x^2) : 0 ≤ quantity ∧ quantity ≤ U := by
  let S := molecule 34 17 nuclei
  let T := S.perturb (spreadCharge 8 pO 0.0000571)
  have st : T.IsState = S.IsState := rfl
  rw [show quantity = T.groundEnergy - S.groundEnergy from rfl]
  --> ⊢ 0 ≤ T.groundEnergy - S.groundEnergy ∧ T.groundEnergy - S.groundEnergy ≤ U
  rcases eq_empty_or_nonempty {ψ | S.IsState ψ} with ne | ne
  --> ne : {ψ | S.IsState ψ} = ∅
  · simp [Particles.groundEnergy, st, ne, U0]
  --> ne : {ψ | S.IsState ψ}.Nonempty
  have e1 E ψ := enQ (S := S) (ψ := ψ) rfl (VVl _) (.of_forall (VVp E))
  --> e1 : ∀ (E : ℝ) (ψ : (Fin 34 → Space) → ℝ), S.IsState ψ → S.energy ψ = QQ (VV (nuclearRepulsion nuclei - E)) ψ + E
  have e2 E ψ := enQ (S := T) (ψ := ψ) (E := E) rfl ((VVl (nuclearRepulsion nuclei - E)).add SSl) (SSe.mono fun x h => by
    --> E : ℝ;  ψ : (Fin 34 → Space) → ℝ;  x : XX;  h : spreadCharge 8 pO 571e-7 x = SS x
    --> ⊢ T.potential x - E = VV (nuclearRepulsion nuclei - E) x + SS x
    rw [← h, ← VVp]; /-> ⊢ T.potential x - E = (molecule 34 17 nuclei).potential x - E + spreadCharge 8 pO 571e-7 x -/ exact add_sub_right_comm _ _ _)
  --> e2 : ∀ (E : ℝ) (ψ : (Fin 34 → Space) → ℝ), T.IsState ψ → T.energy ψ = QQ (fun x => VV (nuclearRepulsion nuclei - E) x + SS x) ψ + E
  have le ψ (h : S.IsState ψ) : S.energy ψ ≤ T.energy ψ := by
    rw [e1 0 ψ h, e2 0 ψ h, QQadd (stC h) (VVl _) SSl]
    --> ⊢ QQ (VV (nuclearRepulsion nuclei - 0)) ψ + 0 ≤ (QQ (VV (nuclearRepulsion nuclei - 0)) ψ + ∫ (x : XX), SS x * ψ x ^ 2) + 0
    have : 0 ≤ ∫ x, SS x * ψ x^2 := integral_nonneg fun x => by unfold SS sS; /-> x : XX  ⊢ 0 x ≤ (∑ i, 4 / 571e-7 ^ 3 * (max (571e-7 - ‖x i - pO‖) 0 * max (571e-7 - ‖x i - pO‖) 0 * (1142e-7 + ‖x i - pO‖)) * ‖x i - pO‖⁻¹) * ψ x ^ 2 -/ positivity
    linarith
  obtain ⟨C, -, hC⟩ := coer (nuclearRepulsion nuclei - 0)
  --> C : ℝ
  --> hC : ∀ (ψ : XX → ℝ), C1 ψ → QQ Cs ψ ≤ 2 * QQ (VV (nuclearRepulsion nuclei - 0)) ψ + C * ∫ (x : XX), ψ x ^ 2
  have l1 ψ (h : S.IsState ψ) : S.groundEnergy ≤ S.energy ψ := csInf_le ⟨-C/2, forall_mem_image.2 fun φ k => by
    --> ψ : (Fin 34 → Space) → ℝ;  h : S.IsState ψ;  φ : (Fin 34 → Space) → ℝ;  k : φ ∈ {ψ | S.IsState ψ}
    --> ⊢ -C / 2 ≤ S.energy φ
    have a := hC φ (stC k); rw [k.2.2.2] at a
    --> a : QQ Cs φ ≤ 2 * QQ (VV (nuclearRepulsion nuclei - 0)) φ + C * 1
    have : 0 ≤ QQ Cs φ := integral_nonneg fun x => qCp _ _ _
    linarith [e1 0 φ k]⟩ ⟨ψ, h, rfl⟩
  have lb : S.groundEnergy ∈ lowerBounds (T.energy '' {ψ | T.IsState ψ}) := forall_mem_image.2 fun φ k => (l1 φ k).trans (le φ k)
  have l2 ψ (h : S.IsState ψ) : T.groundEnergy ≤ T.energy ψ := csInf_le ⟨_, lb⟩ ⟨ψ, h, rfl⟩
  refine ⟨sub_nonneg.2 (le_csInf (ne.image _) lb), ?_⟩
  --> ⊢ T.groundEnergy - S.groundEnergy ≤ U
  obtain ⟨φ, h, P, A⟩ := H (nuclearRepulsion nuclei - S.groundEnergy) (posQ (VVl _) fun ψ h => by linarith [l1 ψ h, e1 S.groundEnergy ψ h]) fun ε hε => by
    --> ε : ℝ;  hε : ε > 0
    --> ⊢ ∃ ψ, C1 ψ ∧ Pauli 17 ψ ∧ ∫ (x : Fin 34 → Space), ψ x ^ 2 = 1 ∧ QQ (VV (nuclearRepulsion nuclei - S.groundEnergy)) ψ ≤ ε
    obtain ⟨_, ⟨ψ, h, rfl⟩, k⟩ := exists_lt_of_csInf_lt (ne.image S.energy) (lt_add_of_pos_right S.groundEnergy hε)
    --> ψ : (Fin 34 → Space) → ℝ;  h : ψ ∈ {ψ | S.IsState ψ};  k : S.energy ψ < S.groundEnergy + ε
    exact ⟨ψ, stC h, h.2.2.1, h.2.2.2, by linarith [e1 S.groundEnergy ψ h]⟩
  --> φ : (Fin 34 → Space) → ℝ;  h : C1 φ;  P : Pauli 17 φ
  --> A : QQ (VV (nuclearRepulsion nuclei - S.groundEnergy)) φ + ∫ (x : XX), SS x * φ x ^ 2 < U * ∫ (x : Fin 34 → Space), φ x ^ 2
  by_contra! n
  --> n : U < T.groundEnergy - S.groundEnergy  ⊢ False
  have B := posQ ((VVl (nuclearRepulsion nuclei - (S.groundEnergy + U))).add SSl) (fun ψ h => by linarith [l2 ψ h, e2 (S.groundEnergy + U) ψ h]) φ h P
  --> B : 0 ≤ QQ (fun x => VV (nuclearRepulsion nuclei - (S.groundEnergy + U)) x + SS x) φ
  have e x : VV (nuclearRepulsion nuclei - (S.groundEnergy + U)) x + SS x = VV (nuclearRepulsion nuclei - S.groundEnergy) x + SS x + -U := by unfold VV; /-> ⊢ nuclearRepulsion nuclei - (S.groundEnergy + U) + ∑ a, zz a * cl a x + SS x = nuclearRepulsion nuclei - S.groundEnergy + ∑ a, zz a * cl a x + SS x + -U -/ ring
  simp only [e] at B
  --> B : 0 ≤ QQ (fun x => VV (nuclearRepulsion nuclei - S.groundEnergy) x + SS x + -U) φ
  rw [QQadd h ((VVl _).add SSl) (.c continuous_const), QQadd h (VVl _) SSl, integral_const_mul] at B
  --> B : 0 ≤ (QQ (VV …) φ + ∫ (x : XX), SS x * φ x ^ 2) + -U * ∫ (a : XX), φ a ^ 2
  linarith
lemma pauli2 {ψ} (h : C1 ψ) (P : Pauli 17 ψ) {χ : ℝ → ℝ} {R b : ℝ} (hR : 0 < R) (c : Continuous χ) (z : ∀ r, R < r → χ r = 0) (hb : 0 < b) (lb : ∫ r in 0..R, r^2 * χ r * χ r ≤ b) :
    (∀ i, Integrable fun x : XX => χ ‖x i - pO‖ * ψ x * ∫ y, χ ‖y - pO‖ * ψ (update x i y)) ∧
    ∑ i, ∫ x : XX, χ ‖x i - pO‖ * ψ x * ∫ y, χ ‖y - pO‖ * ψ (update x i y) ≤ b * (2 * ∫ x, ψ x^2) * AS := by
  have K s P := pauli1 h s P (χ := fun y => χ ‖y - pO‖) (by fun_prop) ((radcs z).comp_homeomorph (.subRight pO)) (mul_pos hb AS_pos) (by
    --> s : Finset (Fin 34)
    --> P : ∀ i ∈ s, ∀ j ∈ s, i ≠ j → ∀ (x : Fin 34 → Space), ψ (x ∘ ⇑(Equiv.swap i j)) = -ψ x
    --> ⊢ ∫ (y : Space), χ ‖y - pO‖ ^ 2 ≤ b * AS
    rw [integral_sub_right_eq_self (fun y : Space => χ ‖y‖^2)]
    --> ⊢ ∫ (x : Space), χ ‖x‖ ^ 2 ∂volume ≤ b * AS
    have := polar2 (χ := fun r => χ r^2) hR (by fun_prop) (by simpa using z) (continuous_const (y := 1))
    --> this : ∫ (y : Space), χ ‖y‖ ^ 2 * 1 = ∫ (r : ℝ) in 0..R, r ^ 2 * χ r ^ 2 * ∫ (n : ↑Sp), 1 ∂σS
    simp only [mul_one, integral_const, smul_eq_mul, intervalIntegral.integral_mul_const] at this
    --> this : ∫ (y : Space), χ ‖y‖ ^ 2 = (∫ (x : ℝ) in 0..R, x ^ 2 * χ x ^ 2) * σS.real univ
    rw [this]; simp only [sq (χ _), ← mul_assoc]; /-> ⊢ (∫ (x : ℝ) in 0..R, x ^ 2 * χ x * χ x) * σS.real univ ≤ b * AS -/ exact mul_le_mul_of_nonneg_right lb AS_pos.le)
  --> K : ∀ (s : Finset (Fin 34)), (∀ i ∈ s, ∀ j ∈ s, i ≠ j → ∀ (x : Fin 34 → Space), ψ (x ∘ ⇑(Equiv.swap i j)) = -ψ x) → (∀ (i : Fin 34), Integrable (fun x => χ ‖x i - pO‖ * ψ x * ∫ (y : Space), χ ‖y - pO‖ * ψ (update x i y)) volume) ∧ ∑ i ∈ s, ∫ (x : XX), χ ‖x i - pO‖ * ψ x * ∫ (y : Space), χ ‖y - pO‖ * ψ (update x i y) ≤ b * AS * ∫ (x : XX), ψ x ^ 2
  have a := K {i | i.val < 17} fun i a j b n => P i j n (by simp at a b; /-> hb : 0 < b✝;  lb : ∫ (r : ℝ) in 0..R, r ^ 2 * χ r * χ r ≤ b✝;  K : ∀ (s : Finset (Fin 34)), … → … ∧ … ≤ b✝ * AS * ∫ (x : XX), ψ x ^ 2;  i j : Fin 34;  n : i ≠ j;  a : ↑i < 17;  b : ↑j < 17  ⊢ ↑i < 17 ↔ ↑j < 17 -/ omega)
  --> a : (∀ (i : Fin 34), Integrable (fun x => χ ‖x i - pO‖ * ψ x * ∫ (y : Space), χ ‖y - pO‖ * ψ (update x i y)) volume) ∧ ∑ i with ↑i < 17, ∫ (x : XX), χ ‖x i - pO‖ * ψ x * ∫ (y : Space), χ ‖y - pO‖ * ψ (update x i y) ≤ b * AS * ∫ (x : XX), ψ x ^ 2
  have b := K {i | ¬ i.val < 17} fun i a j b n => P i j n (by simp at a b; omega)
  --> hb : 0 < b✝;  lb : ∫ (r : ℝ) in 0..R, r ^ 2 * χ r * χ r ≤ b✝
  --> K : ∀ (s : Finset (Fin 34)), … → … ∧ … ≤ b✝ * AS * ∫ (x : XX), ψ x ^ 2
  --> a : … ∧ … ≤ b✝ * AS * ∫ (x : XX), ψ x ^ 2
  --> b : (∀ (i : Fin 34), Integrable (fun x => χ ‖x i - pO‖ * ψ x * ∫ (y : Space), χ ‖y - pO‖ * ψ (update x i y)) volume) ∧ ∑ i with ¬↑i < 17, ∫ (x : XX), χ ‖x i - pO‖ * ψ x * ∫ (y : Space), χ ‖y - pO‖ * ψ (update x i y) ≤ b✝ * AS * ∫ (x : XX), ψ x ^ 2
  --> ⊢ … ∧ … ≤ b✝ * … * AS
  refine ⟨a.1, ?_⟩
  --> ⊢ ∑ i, ∫ (x : XX), χ ‖x i - pO‖ * ψ x * ∫ (y : Space), χ ‖y - pO‖ * ψ (update x i y) ≤ b✝ * (2 * ∫ (x : Fin 34 → Space), ψ x ^ 2) * AS
  rw [← Finset.sum_filter_add_sum_filter_not _ fun i : Fin 34 => i.val < 17]; /-> ⊢ (∑ x with ↑x < 17, ∫ (x_1 : XX), χ ‖x_1 x - pO‖ * ψ x_1 * ∫ (y : Space), χ ‖y - pO‖ * ψ (update x_1 x y)) + ∑ x with ¬↑x < 17, ∫ (x_1 : XX), χ ‖x_1 x - pO‖ * ψ x_1 * ∫ (y : Space), χ ‖y - pO‖ * ψ (update x_1 x y) ≤ … -/ linarith [a.2, b.2]
def FF (P : ℝ → ℝ) (y : Space) := (-P (‖y‖^2)) • y
def kern (P G : ℝ → ℝ) (y z : Space) := (G (‖y‖^2) + G (‖z‖^2) + 0.000002) * ‖y - z‖⁻¹ + dc (y - z) (FF P y - FF P z)
def ex1 (P G : ℝ → ℝ) (y p : Space) := -(G (‖y‖^2) * ‖y - p‖⁻¹ + dc (y - p) (FF P y))
lemma radd {f f' : ℝ → ℝ} (h : ∀ s, HasDerivAt f (f' s) s) (y : Space) :
    HasFDerivAt (fun y => f (‖y - pO‖^2)) ((2 * f' (‖y - pO‖^2)) • innerSL ℝ (y - pO)) y := by
  refine ((h _).comp_hasFDerivAt y ((hasFDerivAt_id y).sub_const pO).norm_sq).congr_fderiv ?_
  --> ⊢ f' (‖id y - pO‖ ^ 2) • 2 • (innerSL ℝ) (id y - pO) ∘SL ContinuousLinearMap.id ℝ Space = (2 * f' (‖y - pO‖ ^ 2)) • (innerSL ℝ) (y - pO)
  ext v; simp; /-> v : Space  ⊢ f' (‖y - pO‖ ^ 2) * (2 * (inner ℝ y v - inner ℝ pO v)) = 2 * f' (‖y - pO‖ ^ 2) * (inner ℝ y v - inner ℝ pO v) -/ ring
lemma inee (y : Space) (k) : inner ℝ y (ee k) = y k := by simp [ee, EuclideanSpace.inner_single_right]
structure PI (f : XX → ℝ) : Prop where
  i : Integrable f
  p : 0 ≤ ∫ x, f x
lemma PI.add {f g} (a : PI f) (b : PI g) : PI fun x => f x + g x := ⟨a.i.add b.i, by rw [integral_add a.i b.i]; /-> ⊢ 0 ≤ (∫ (a : XX), f a) + ∫ (a : XX), g a -/ exact add_nonneg a.p b.p⟩
lemma PI.mul {f} (a : PI f) {c : ℝ} (b : 0 ≤ c) : PI fun x => c * f x := ⟨a.i.const_mul _, by rw [integral_const_mul]; /-> ⊢ 0 ≤ c * ∫ (a : XX), f a -/ exact mul_nonneg b a.p⟩
lemma PI.sum {ι : Type} [Fintype ι] {f : ι → XX → ℝ} (a : ∀ i, PI (f i)) : PI fun x => ∑ i, f i x :=
  ⟨integrable_finset_sum _ fun i _ => (a i).i, by rw [integral_finset_sum _ fun i _ => (a i).i]; /-> ⊢ 0 ≤ ∑ i, ∫ (a : XX), f i a -/ exact Finset.sum_nonneg fun i _ => (a i).p⟩
lemma poteq {P G} (z : ∀ n, FF P (RN n - pO) = 0) (x : XX) :
    VD (fun y => FF P (y - pO)) x = (∑ i, ∑ j, kern P G (x i - pO) (x j - pO))/2 + ∑ i, ∑ n, ZN n * ex1 P G (x i - pO) (RN n - pO)
      + ∑ i, (0.000001 * v1 (x i) - (G (‖x i - pO‖^2) + 0.000001) * vi i x) := by
  have a : ∑ i, ∑ j, G (‖x j - pO‖^2) * ‖x i - x j‖⁻¹ = ∑ i, G (‖x i - pO‖^2) * ∑ j, ‖x i - x j‖⁻¹ := by
    rw [Finset.sum_comm]; simp only [Finset.mul_sum]; congr! 3; /-> x✝¹ : Fin 34;  a✝¹ : x✝¹ ∈ Finset.univ;  x✝ : Fin 34;  a✝ : x✝ ∈ Finset.univ  ⊢ ‖x x✝ - x x✝¹‖⁻¹ = ‖x x✝¹ - x x✝‖⁻¹ -/ rw [norm_sub_rev]
  simp only [VD, Fintype.sum_prod_type, Fintype.sum_sum_type, zz, pt, Sum.elim_inl, Sum.elim_inr, z, sub_zero, kern, ex1, sub_sub_sub_cancel_right, vi, v1,
    add_mul, mul_add, mul_neg, neg_mul, Finset.sum_add_distrib, Finset.sum_sub_distrib, Finset.sum_neg_distrib, mul_left_comm (ZN _), ← Finset.mul_sum, a]
  ring
set_option maxHeartbeats 2000000 in
theorem abstr {P P' G h' cw : ℝ → ℝ} {χ : ℕ → ℝ → ℝ} {b : ℕ → ℝ} {m : ℕ} {R κ c0 U : ℝ} (hR : 0 < R) (hκ : 0 < κ) (U0 : 0 ≤ U)
    (dP : ∀ s, HasDerivAt P (P' s) s) (cP : Continuous P') (dG : ContDiff ℝ 1 G)
    (dh : ∀ s, HasDerivAt (fun s => 3 * P s + 2 * s * P' s + G s) (h' s) s) (ch : Continuous h') (cc : Continuous cw) (cχ : ∀ k, Continuous (χ k))
    (z : ∀ r, R < r → P (r^2) = 0 ∧ P' (r^2) = 0 ∧ G (r^2) = 0 ∧ h' (r^2) = 0 ∧ 0 ≤ cw r) (zχ : ∀ k < m, ∀ r, R < r → χ k r = 0)
    (zF : ∀ n, FF P (RN n - pO) = 0) (pG : ∀ y : Space, 0 < G (‖y‖^2) + 0.000001)
    {α : ℝ → ℝ} (eα : ∀ r, α r = 0.5 * G (r^2) + P (r^2) + 0.00000025) (pα : ∀ r ∈ Ioc 0 R, 0 ≤ α r)
    (r0 : Rad R (fun r => r^2 * (α r + 2 * r^2 * P' (r^2))) (fun r => r^2 * (r * h' (r^2))) (fun r => r * cw r) m χ)
    (r1 : Rad R (fun r => r^2 * (α r + 2 * r^2 * P' (r^2))) (fun r => r^2 * (r * h' (r^2))) (fun r => r * cw r + 2 * α r) 0 χ)
    (hb : ∀ k < m, 0 < b k ∧ ∫ r in 0..R, r^2 * χ k r * χ k r ≤ b k)
    (pot : ∀ y : XX, (∀ i, y i ≠ 0) → (∀ i j, i ≠ j → y i ≠ y j) →
      ∑ i, (cw ‖y i‖ * ‖y i‖⁻¹ + 0.004624) + κ * ∑ i, sS ‖y i‖ * ‖y i‖⁻¹ - c0 ≤ (∑ i, ∑ j, kern P G (y i) (y j))/2 + ∑ i, ∑ n, ZN n * ex1 P G (y i) (RN n - pO))
    (fin : c0 + 2 * ∑ k ∈ .range m, b k < κ * U) : 0 ≤ quantity ∧ quantity ≤ U := by
  refine reduce U0 fun c H NM => ?_
  --> c : ℝ;  H : PosQ (VV c)
  --> NM : ∀ ε > 0, ∃ ψ, C1 ψ ∧ Pauli 17 ψ ∧ ∫ (x : Fin 34 → Space), ψ x ^ 2 = 1 ∧ QQ (VV c) ψ ≤ ε
  --> ⊢ ∃ φ, C1 φ ∧ Pauli 17 φ ∧ QQ (VV c) φ + ∫ (x : XX), SS x * φ x ^ 2 < U * ∫ (x : Fin 34 → Space), φ x ^ 2
  have cd {f f' : ℝ → ℝ} (d : ∀ s, HasDerivAt f (f' s) s) (c : Continuous f') : ContDiff ℝ 1 f :=
    contDiff_one_iff_deriv.2 ⟨fun s => (d s).differentiableAt, by rwa [deriv_eq d]⟩
  have ds : ContDiff ℝ 1 fun y : Space => ‖y - pO‖^2 := (contDiff_id.sub contDiff_const).norm_sq ℝ
  let F y := FF P (y - pO)
  let γ (y : Space) := 3 * P (‖y - pO‖^2) + 2 * ‖y - pO‖^2 * P' (‖y - pO‖^2) + G (‖y - pO‖^2)
  let Γ (x : XX) := ∑ i, (-0.000001 - γ (x i))
  have dF : ContDiff ℝ 1 F := ((cd dP cP).comp ds).neg.smul (contDiff_id.sub contDiff_const)
  have sF : HasCompactSupport F := .intro (isCompact_closedBall pO R) fun y hy => by simp [F, FF, z ‖y - pO‖ (by simpa [dist_eq_norm] using hy)]
  have sγ : HasCompactSupport γ := .intro (isCompact_closedBall pO R) fun y hy => by simp [γ, z ‖y - pO‖ (by simpa [dist_eq_norm] using hy)]
  have dγ : ContDiff ℝ 1 γ := (cd dh ch).comp ds
  have kγ : C1 γ := ⟨dγ, sγ⟩
  have dΓ : ContDiff ℝ 1 Γ := ContDiff.sum fun i _ => contDiff_const.sub (dγ.comp (contDiff_apply ℝ Space i))
  have eΓ x e : fderiv ℝ Γ x e = ∑ i, -fderiv ℝ γ (x i) (e i) := by
    have : HasFDerivAt Γ _ x := HasFDerivAt.fun_sum fun i _ => ((kγ.df _).hasFDerivAt.comp x (hasFDerivAt_apply i x)).const_sub _
    --> this : HasFDerivAt Γ (∑ i, -fderiv ℝ γ (x i) ∘SL ContinuousLinearMap.proj i) x
    simp [this.fderiv]
  obtain ⟨C, hC⟩ := kγ.c.bounded_above_of_compact_support sγ
  --> C : ℝ;  hC : ∀ (x : Space), ‖γ x‖ ≤ C
  obtain ⟨D, hD⟩ := kγ.c'.bounded_above_of_compact_support (sγ.fderiv ℝ)
  --> D : ℝ;  hD : ∀ (x : Space), ‖fderiv ℝ γ x‖ ≤ D
  obtain ⟨φ, h, Pa, A⟩ := variation dF sF zF dΓ (.sum fun i => (Dm.c _).sub (.mk' C fun x => by simpa using hC (x i)))
    (fun e => by simp only [eΓ]; /-> e : Fin 34 → Space  ⊢ Bd fun x => ∑ i, -(fderiv ℝ γ (x i)) (e i) -/ exact .sum fun i => .mk' (D * ‖e i‖) fun x => by simpa using ContinuousLinearMap.le_of_opNorm_le _ (hD (x i)) (e i))
    (fun i j x => Fintype.sum_equiv (Equiv.swap i j) _ _ fun _ => rfl) H NM κ (sub_pos.2 fin)
  --> φ : (Fin 34 → Space) → ℝ;  h : C1 φ;  Pa : Pauli 17 φ
  --> A : κ * QQ (VV c) φ + ∫ (x : XX), bden c F Γ x (φ x) (fderiv ℝ φ x) < (κ * U - (c0 + 2 * ∑ k ∈ Finset.range m, b k)) * ∫ (x : Fin 34 → Space), φ x ^ 2
  refine ⟨φ, h, Pa, ?_⟩
  --> ⊢ QQ (VV c) φ + ∫ (x : XX), SS x * φ x ^ 2 < U * ∫ (x : Fin 34 → Space), φ x ^ 2
  have cα : Continuous α := by rw [funext eα]; have := dG.continuous; have := (cd dP cP).continuous; /-> this✝ : Continuous G;  this : Continuous P  ⊢ Continuous fun x => 0.5 * G (x ^ 2) + P (x ^ 2) + 25e-8 -/ fun_prop
  have c0' := h.c; have c1 := h.c'
  --> c0' : Continuous φ;  c1 : Continuous (fderiv ℝ φ)
  let B i (x : XX) := α ‖x i - pO‖ * Ti i (fderiv ℝ φ x) + 2 * P' (‖x i - pO‖^2) * fderiv ℝ φ x (Pi.single i (x i - pO))^2
    + h' (‖x i - pO‖^2) * φ x * fderiv ℝ φ x (Pi.single i (x i - pO)) + cw ‖x i - pO‖ * ‖x i - pO‖⁻¹ * φ x^2
  have iB i : Integrable (B i) := by simp only [B, sing]; /-> ⊢ Integrable (fun x => α ‖x i - pO‖ * Ti i (fderiv ℝ φ x) + 2 * P' (‖x i - pO‖ ^ 2) * (∑ x_1, (x i - pO).ofLp x_1 * (fderiv ℝ φ x) (EE i x_1)) ^ 2 + h' (‖x i - pO‖ ^ 2) * φ x * ∑ x_1, (x i - pO).ofLp x_1 * (fderiv ℝ φ x) (EE i x_1) + cw ‖x i - pO‖ * ‖x i - pO‖⁻¹ * φ x ^ 2) volume -/ exact ii h
  have pk k (hk : k ∈ Finset.range m) := have l := Finset.mem_range.1 hk; pauli2 h Pa hR (cχ k) (zχ k l) (hb k l).1 (hb k l).2
  --> pk : ∀ k ∈ Finset.range m, (∀ (i : Fin 34), Integrable (fun x => χ k ‖x i - pO‖ * φ x * ∫ (y : Space), χ k ‖y - pO‖ * φ (update x i y)) volume) ∧ ∑ i, ∫ (x : XX), χ k ‖x i - pO‖ * φ x * ∫ (y : Space), χ k ‖y - pO‖ * φ (update x i y) ≤ b k * (2 * ∫ (x : Fin 34 → Space), φ x ^ 2) * AS
  have ob i : 0 ≤ (∫ x, B i x) + ∑ k ∈ .range m, (∫ x : XX, χ k ‖x i - pO‖ * φ x * ∫ y, χ k ‖y - pO‖ * φ (update x i y))/AS := by
    have I k hk := ((pk k hk).1 i).div_const AS
    --> I : ∀ k ∈ Finset.range m, Integrable (fun x => (χ k ‖x i - pO‖ * φ x * ∫ (y : Space), χ k ‖y - pO‖ * φ (update x i y)) / AS) volume
    simp only [← integral_div]
    --> ⊢ 0 ≤ (∫ (x : XX), B i x) + ∑ x ∈ Finset.range m, ∫ (a : XX), (χ x ‖a i - pO‖ * φ a * ∫ (y : Space), χ x ‖y - pO‖ * φ (update a i y)) / AS
    rw [← integral_finset_sum _ I, ← integral_add (iB i) (integrable_finset_sum _ I)]
    --> ⊢ 0 ≤ ∫ (a : XX), B i a + ∑ i_1 ∈ Finset.range m, (χ i_1 ‖a i - pO‖ * φ a * ∫ (y : Space), χ i_1 ‖y - pO‖ * φ (update a i y)) / AS
    refine slice0 i fun x I => ?_
    --> x : Fin 34 → Space
    --> I : Integrable (fun y => B i (update x i y) + ∑ i_1 ∈ Finset.range m, (χ i_1 ‖update x i y i - pO‖ * φ (update x i y) * ∫ (y_1 : Space), χ i_1 ‖y_1 - pO‖ * φ (update (update x i y) i y_1)) / AS) volume
    --> ⊢ 0 ≤ ∫ (y : Space), B i (update x i y) + ∑ i_1 ∈ Finset.range m, (χ i_1 ‖update x i y i - pO‖ * φ (update x i y) * ∫ (y_1 : Space), χ i_1 ‖y_1 - pO‖ * φ (update (update x i y) i y_1)) / AS
    rw [← integral_add_right_eq_self _ pO]
    --> ⊢ 0 ≤ ∫ (x_1 : Space), B i (update x i (x_1 + pO)) + ∑ i_1 ∈ Finset.range m, (χ i_1 ‖update x i (x_1 + pO) i - pO‖ * φ (update x i (x_1 + pO)) * ∫ (y : Space), χ i_1 ‖y - pO‖ * φ (update (update x i (x_1 + pO)) i y)) / AS ∂volume
    replace I := I.comp_add_right pO
    --> I : Integrable (fun t => B i (update x i (t + pO)) + ∑ i_1 ∈ Finset.range m, (χ i_1 ‖update x i (t + pO) i - pO‖ * φ (update x i (t + pO)) * ∫ (y : Space), χ i_1 ‖y - pO‖ * φ (update (update x i (t + pO)) i y)) / AS) volume
    have s := h.sl x i pO
    --> s : C1 fun y => φ (update x i (y + pO))
    have e k : ∫ y, χ k ‖y - pO‖ * φ (update x i y) = ∫ y, χ k ‖y‖ * φ (update x i (y + pO)) := by rw [← integral_add_right_eq_self _ pO]; /-> ⊢ ∫ (x_1 : Space), χ k ‖x_1 + pO - pO‖ * φ (update x i (x_1 + pO)) ∂volume = … -/ simp
    simp only [update_self, add_sub_cancel_right, update_idem, e] at I ⊢
    --> I : Integrable (fun t => B i (update x i (t + pO)) + ∑ x_1 ∈ Finset.range m, (χ x_1 ‖t‖ * φ (update x i (t + pO)) * ∫ (y : Space), χ x_1 ‖y‖ * φ (update x i (y + pO))) / AS) volume
    --> ⊢ 0 ≤ ∫ (x_1 : Space), B i (update x i (x_1 + pO)) + ∑ x_2 ∈ Finset.range m, (χ x_2 ‖x_1‖ * φ (update x i (x_1 + pO)) * ∫ (y : Space), χ x_2 ‖y‖ * φ (update x i (y + pO))) / AS ∂volume
    have J k (hk : k ∈ Finset.range m) : Integrable fun y => χ k ‖y‖ * φ (update x i (y + pO)) * (∫ y, χ k ‖y‖ * φ (update x i (y + pO))) / AS :=
      ((Continuous.integrable_of_hasCompactSupport (f := fun y => χ k ‖y‖ * φ (update x i (y + pO))) (by fun_prop) s.s.mul_left).mul_const _).div_const _
    replace I := (integrable_add_iff_integrable_left' (integrable_finset_sum _ J)).1 I
    --> I : Integrable (fun x_1 => B i (update x i (x_1 + pO))) volume
    rw [integral_add I (integrable_finset_sum _ J), integral_finset_sum _ J]
    --> ⊢ 0 ≤ (∫ (a : Space), B i (update x i (a + pO))) + ∑ i_1 ∈ Finset.range m, ∫ (a : Space), (χ i_1 ‖a‖ * φ (update x i (a + pO)) * ∫ (y : Space), χ i_1 ‖y‖ * φ (update x i (y + pO))) / AS
    simp only [integral_div, integral_mul_const, ← sq]
    --> ⊢ 0 ≤ … + ∑ x_1 ∈ Finset.range m, (∫ (y : Space), χ x_1 ‖y‖ * φ (update x i (y + pO))) ^ 2 / AS
    simp only [B, update_self, add_sub_cancel_right, Ti, EE, ← h.sld] at I ⊢
    --> I : Integrable (fun x_1 => α ‖x_1‖ * ∑ x_2, (fderiv ℝ (fun y => φ (update x i (y + pO))) x_1) (ee x_2) ^ 2 + 2 * P' (‖x_1‖ ^ 2) * (fderiv ℝ (fun y => φ (update x i (y + pO))) x_1) x_1 ^ 2 + h' (‖x_1‖ ^ 2) * φ (update x i (x_1 + pO)) * (fderiv ℝ (fun y => φ (update x i (y + pO))) x_1) x_1 + cw ‖x_1‖ * ‖x_1‖⁻¹ * φ (update x i (x_1 + pO)) ^ 2) volume
    --> ⊢ 0 ≤ (∫ (a : Space), α ‖a‖ * ∑ x_1, (fderiv ℝ (fun y => φ (update x i (y + pO))) a) (ee x_1) ^ 2 + 2 * P' (‖a‖ ^ 2) * (fderiv ℝ (fun y => φ (update x i (y + pO))) a) a ^ 2 + h' (‖a‖ ^ 2) * φ (update x i (a + pO)) * (fderiv ℝ (fun y => φ (update x i (y + pO))) a) a + cw ‖a‖ * ‖a‖⁻¹ * φ (update x i (a + pO)) ^ 2) + …
    refine onebody hR (by fun_prop) (by fun_prop) (by fun_prop) cα cχ zχ pα r0 r1 s.d (fun y hy => ?_) (fun r hr n => ?_) (fun r hr => ?_) I
    --> y : Space;  hy : R < ‖y‖
    --> ⊢ 0 ≤ α ‖y‖ * ∑ x_1, (fderiv ℝ (fun y => φ (update x i (y + pO))) y) (ee x_1) ^ 2 + 2 * P' (‖y‖ ^ 2) * (fderiv ℝ (fun y => φ (update x i (y + pO))) y) y ^ 2 + h' (‖y‖ ^ 2) * φ (update x i (y + pO)) * (fderiv ℝ (fun y => φ (update x i (y + pO))) y) y + cw ‖y‖ * ‖y‖⁻¹ * φ (update x i (y + pO)) ^ 2
    · obtain ⟨a, b, c, d, e⟩ := z _ hy
      --> hb : ∀ k < m, 0 < b✝ k ∧ ∫ (r : ℝ) in 0..R, r ^ 2 * χ k r * χ k r ≤ b✝ k
      --> fin : c0 + 2 * ∑ k ∈ Finset.range m, b✝ k < κ * U;  H : PosQ (VV c✝)
      --> NM : ∀ ε > 0, ∃ ψ, C1 ψ ∧ Pauli 17 ψ ∧ ∫ (x : Fin 34 → Space), ψ x ^ 2 = 1 ∧ QQ (VV c✝) ψ ≤ ε
      --> A : κ * QQ (VV c✝) φ + ∫ (x : XX), bden c✝ F Γ x (φ x) (fderiv ℝ φ x) < (κ * U - (c0 + 2 * ∑ k ∈ Finset.range m, b✝ k)) * ∫ (x : Fin 34 → Space), φ x ^ 2
      --> pk : ∀ k ∈ Finset.range m, … ∧ … ≤ b✝ k * … * AS;  a : P (‖y‖ ^ 2) = 0;  b : P' (‖y‖ ^ 2) = 0
      --> c : G (‖y‖ ^ 2) = 0;  d : h' (‖y‖ ^ 2) = 0;  e : 0 ≤ cw ‖y‖
      simp only [eα, a, b, c, d, mul_zero, zero_mul]; /-> ⊢ 0 ≤ (0 + 0 + 25e-8) * … + 0 + 0 + … -/ positivity
    --> r : ℝ;  hr : r ∈ Ioc 0 R;  n : ↑Sp  ⊢ (long)
    · have := hr.1; simp only [nrm this, map_smul, smul_eq_mul]; apply le_of_eq; field_simp; /-> this : 0 < r  ⊢ (long) -/ ring
    --> r : ℝ;  hr : r > 0
    --> ⊢ Continuous fun n => α ‖r • ↑n‖ * ∑ x_1, (fderiv ℝ (fun y => φ (update x i (y + pO))) (r • ↑n)) (ee x_1) ^ 2 + 2 * P' (‖r • ↑n‖ ^ 2) * (fderiv ℝ (fun y => φ (update x i (y + pO))) (r • ↑n)) (r • ↑n) ^ 2 + h' (‖r • ↑n‖ ^ 2) * φ (update x i (r • ↑n + pO)) * (fderiv ℝ (fun y => φ (update x i (y + pO))) (r • ↑n)) (r • ↑n) + cw ‖r • ↑n‖ * ‖r • ↑n‖⁻¹ * φ (update x i (r • ↑n + pO)) ^ 2
    · simp only [nrm hr]; have := s.c'; /-> this : Continuous (fderiv ℝ fun y => φ (update x i (y + pO)))  ⊢ Continuous fun n => α r * … + 2 * P' (r ^ 2) * … + h' (r ^ 2) * φ (update x i (r • ↑n + pO)) * … + cw r * r⁻¹ * φ (update x i (r • ↑n + pO)) ^ 2 -/ fun_prop
  have P1 : PI fun x => ∑ i, B i x + 2 * (∑ k ∈ .range m, b k) * φ x^2 := by
    have I := integrable_finset_sum .univ fun i _ => iB i
    --> I : Integrable (fun a => ∑ i, B i a) volume
    refine ⟨I.fun_add (ii h), ?_⟩
    --> ⊢ 0 ≤ ∫ (x : XX), ∑ i, B i x + (2 * ∑ k ∈ Finset.range m, b k) * φ x ^ 2
    have a := Finset.sum_nonneg (s := .univ) fun i _ => ob i
    --> a : 0 ≤ ∑ i, ((∫ (x : XX), B i x) + ∑ k ∈ Finset.range m, (∫ (x : XX), χ k ‖x i - pO‖ * φ x * ∫ (y : Space), χ k ‖y - pO‖ * φ (update x i y)) / AS)
    have b := Finset.sum_le_sum fun k hk => (div_le_iff₀ AS_pos).2 (pk k hk).2
    --> hb : ∀ k < m, 0 < b✝ k ∧ ∫ (r : ℝ) in 0..R, r ^ 2 * χ k r * χ k r ≤ b✝ k
    --> fin : c0 + 2 * ∑ k ∈ Finset.range m, b✝ k < κ * U
    --> A : … < (κ * U - (c0 + 2 * ∑ k ∈ Finset.range m, b✝ k)) * ∫ (x : Fin 34 → Space), φ x ^ 2
    --> pk : ∀ k ∈ Finset.range m, … ∧ … ≤ b✝ k * … * AS
    --> b : ∑ i ∈ Finset.range m, (∑ i_1, ∫ (x : XX), χ i ‖x i_1 - pO‖ * φ x * ∫ (y : Space), χ i ‖y - pO‖ * φ (update x i_1 y)) / AS ≤ ∑ i ∈ Finset.range m, b✝ i * (2 * ∫ (x : Fin 34 → Space), φ x ^ 2)
    --> ⊢ 0 ≤ ∫ (x : XX), ∑ i, B i x + (2 * ∑ k ∈ Finset.range m, b✝ k) * φ x ^ 2
    rw [Finset.sum_add_distrib, Finset.sum_comm] at a
    --> a : 0 ≤ (∑ x, ∫ (x_1 : XX), B x x_1) + ∑ y ∈ Finset.range m, ∑ x, (∫ (x_1 : XX), χ y ‖x_1 x - pO‖ * φ x_1 * ∫ (y_1 : Space), χ y ‖y_1 - pO‖ * φ (update x_1 x y_1)) / AS
    simp only [Finset.sum_div, ← Finset.sum_mul] at b
    --> b : ∑ x ∈ Finset.range m, ∑ i, (∫ (x_1 : XX), χ x ‖x_1 i - pO‖ * φ x_1 * ∫ (y : Space), χ x ‖y - pO‖ * φ (update x_1 i y)) / AS ≤ (∑ i ∈ Finset.range m, b✝ i) * …
    rw [integral_add I (ii h), integral_finset_sum _ fun i _ => iB i, integral_const_mul]; /-> ⊢ 0 ≤ (∑ i, ∫ (a : XX), B i a) + (2 * ∑ k ∈ Finset.range m, b✝ k) * ∫ (a : XX), φ a ^ 2 -/ linarith only [a, b]
  have cG := dG.continuous
  --> cG : Continuous G
  have P2 i := PI.mk (by have := VVl c; have := vil i; exact ii h) (ionize2 (i := i) (g := fun y => G (‖y - pO‖^2) + 0.000001) (VVl c) H (VVs c) h Pa ((VVl c).sub (vil i)) (fun x y => by
    --> i : Fin 34;  x : XX;  y : Space
    --> ⊢ VV c x ≤ VV c (update x i y) - vi i (update x i y) + ∑ j, ‖x i - x j‖⁻¹
    simp only [VVu]; unfold vi v1; linarith [Finset.sum_nonneg (s := .univ) fun n _ => mul_nonneg (ZNb n).1 (inv_nonneg.2 (norm_nonneg (x i - RN n)))]) ((dG.comp ds).add contDiff_const) fun y => pG _)
  --> P2 : ∀ (i : Fin 34), PI fun x => (G (‖x i - pO‖ ^ 2) + 1e-6) * (qq (VV c x - vi i x) (φ x) (fderiv ℝ φ x) - Ti i (fderiv ℝ φ x) / 2)
  have P3 i := (PI.sum fun n => (PI.mk (by exact ii h) (hyd h i (fun _ => RN n) (by simp) (k := 68) (by norm_num))).mul (ZNb n).1).mul (c := 0.000001/136) (by norm_num)
  --> P3 : ∀ (i : Fin 34), PI fun x => 1e-6 / 136 * ∑ i_1, ZN i_1 * (Ti i (fderiv ℝ φ x) + (4 * 68 ^ 2 - 2 * 68 * ‖x i - RN i_1‖⁻¹) * φ x ^ 2)
  have PP := P1.add (PI.sum fun i => (P2 i).add (P3 i))
  --> PP : PI fun x => ∑ i, B i x + (2 * ∑ k ∈ Finset.range m, b k) * φ x ^ 2 + ∑ i, ((G (‖x i - pO‖ ^ 2) + 1e-6) * (qq (VV c x - vi i x) (φ x) (fderiv ℝ φ x) - Ti i (fderiv ℝ φ x) / 2) + 1e-6 / 136 * ∑ i_1, ZN i_1 * (Ti i (fderiv ℝ φ x) + (4 * 68 ^ 2 - 2 * 68 * ‖x i - RN i_1‖⁻¹) * φ x ^ 2))
  have iS : Integrable fun x => κ * (SS x * φ x^2) := by have := SSl; /-> this : LI SS -/ exact ii h
  have ib := bint (c := c) dF sF dΓ h
  --> ib : Integrable (fun x => bden c F Γ x (φ x) (fderiv ℝ φ x)) volume
  have i0 : Integrable fun x => (c0 + 2 * ∑ k ∈ .range m, b k) * φ x^2 := ii h
  have Z := PP.p.trans (integral_mono_ae PP.i ((ib.fun_add i0).sub' iS) (((aene pO).and aeinj).mono fun x hx => ?_))
  --> Z : 0 ≤ ∫ (x : XX), bden c F Γ x (φ x) (fderiv ℝ φ x) + (c0 + 2 * ∑ k ∈ Finset.range m, b k) * φ x ^ 2 - κ * (SS x * φ x ^ 2)
  · rw [integral_sub (ib.fun_add i0) iS, integral_add ib i0, integral_const_mul, integral_const_mul] at Z
    --> Z : 0 ≤ ((∫ (a : XX), bden c F Γ a (φ a) (fderiv ℝ φ a)) + … * ∫ (a : XX), φ a ^ 2) - κ * ∫ (a : XX), SS a * φ a ^ 2
    exact lt_of_mul_lt_mul_left (by linarith only [Z, A]) hκ.le
  --> x : XX;  hx : (∀ (i : Fin 34), x i ≠ pO) ∧ ∀ (i j : Fin 34), i ≠ j → x i ≠ x j
  --> ⊢ (fun x => ∑ i, B i x + (2 * ∑ k ∈ Finset.range m, b k) * φ x ^ 2 + ∑ i, ((G (‖x i - pO‖ ^ 2) + 1e-6) * (qq (VV c x - vi i x) (φ x) (fderiv ℝ φ x) - Ti i (fderiv ℝ φ x) / 2) + 1e-6 / 136 * ∑ i_1, ZN i_1 * (Ti i (fderiv ℝ φ x) + (4 * 68 ^ 2 - 2 * 68 * ‖x i - RN i_1‖⁻¹) * φ x ^ 2))) x ≤ (fun a => bden c F Γ a (φ a) (fderiv ℝ φ a) + (c0 + 2 * ∑ k ∈ Finset.range m, b k) * φ a ^ 2 - κ * (SS a * φ a ^ 2)) x
  clear PP P1 P2 P3 ob pk
  have eF y k : fderiv ℝ F y (ee k) = (-P (‖y - pO‖^2)) • ee k - (2 * P' (‖y - pO‖^2) * (y - pO) k) • (y - pO) := by
    have : HasFDerivAt F _ y := (radd dP y).neg.smul ((hasFDerivAt_id y).sub_const pO)
    --> this : HasFDerivAt F ((-fun y => P (‖y - pO‖ ^ 2)) y • ContinuousLinearMap.id ℝ Space + (-((2 * P' (‖y - pO‖ ^ 2)) • (innerSL ℝ) (y - pO))).smulRight (y - pO)) y
    rw [this.fderiv]; simp [inee]; /-> ⊢ -(P (‖y - pO‖ ^ 2) • ee k) + -((2 * P' (‖y - pO‖ ^ 2) * (y.ofLp k - pO.ofLp k)) • (y - pO)) = -(P (‖y - pO‖ ^ 2) • ee k) - (2 * P' (‖y - pO‖ ^ 2) * (y.ofLp k - pO.ofLp k)) • (y - pO) -/ module
  have eγ y k : fderiv ℝ γ y (ee k) = 2 * h' (‖y - pO‖^2) * (y - pO) k := by
    have : HasFDerivAt γ _ y := radd dh y
    --> this : HasFDerivAt γ ((2 * h' (‖y - pO‖ ^ 2)) • (innerSL ℝ) (y - pO)) y
    rw [this.fderiv]; /-> ⊢ ((2 * h' (‖y - pO‖ ^ 2)) • (innerSL ℝ) (y - pO)) (ee k) = 2 * h' (‖y - pO‖ ^ 2) * (y - pO).ofLp k -/ simp [inee]
  have e1 : ∑ i, dv F (x i) - Γ x = ∑ i, (G (‖x i - pO‖^2) + 0.000001) := by
    rw [← Finset.sum_sub_distrib]; refine Fintype.sum_congr _ _ fun i => ?_
    --> i : Fin 34  ⊢ dv F (x i) - (-1e-6 - γ (x i)) = G (‖x i - pO‖ ^ 2) + 1e-6
    simp only [dv, eF, γ]; generalize x i - pO = y
    --> y : Space
    --> ⊢ ∑ x, (-P (‖y‖ ^ 2) • ee x - (2 * P' (‖y‖ ^ 2) * y.ofLp x) • y).ofLp x - (-1e-6 - (3 * P (‖y‖ ^ 2) + 2 * ‖y‖ ^ 2 * P' (‖y‖ ^ 2) + G (‖y‖ ^ 2))) = G (‖y‖ ^ 2) + 1e-6
    simp [ee, Fin.sum_univ_three]; /-> ⊢ -(3 * P (‖y‖ ^ 2)) - (2 * P' (‖y‖ ^ 2) * y.ofLp 0 * y.ofLp 0 + 2 * P' (‖y‖ ^ 2) * y.ofLp 1 * y.ofLp 1 + 2 * P' (‖y‖ ^ 2) * y.ofLp 2 * y.ofLp 2) - … = G (‖y‖ ^ 2) + 1e-6 -/ linear_combination 2 * P' (‖y‖^2) * nsq y
  have e2 i k : fderiv ℝ Γ x (EE i k) = -fderiv ℝ γ (x i) (ee k) := by
    rw [eΓ, Fintype.sum_eq_single i] <;> simp +contextual [EE]
  have e3 i k : AA F x (EE i k) = Pi.single i (fderiv ℝ F (x i) (ee k)) := by
    funext j; /-> j : Fin 34  ⊢ AA F x (EE i k) j = Pi.single i ((fderiv ℝ F (x i)) (ee k)) j -/ by_cases e : j = i <;> simp [AA, EE, e]
  have p := mul_le_mul_of_nonneg_right (pot (fun i => x i - pO) (fun i => sub_ne_zero.2 (hx.1 i)) (by simpa using hx.2)) (sq_nonneg (φ x))
  --> p : (∑ i, (cw ‖x i - pO‖ * ‖x i - pO‖⁻¹ + 4624e-6) + κ * ∑ i, sS ‖x i - pO‖ * ‖x i - pO‖⁻¹ - c0) * φ x ^ 2 ≤ ((∑ i, ∑ j, kern P G (x i - pO) (x j - pO)) / 2 + ∑ i, ∑ n, ZN n * ex1 P G (x i - pO) (RN n - pO)) * φ x ^ 2
  have e4 (y : Space) (T u : ℝ) : ∑ n, ZN n * (T + (4*68^2 - 2*68*‖y - RN n‖⁻¹) * u) = 34 * T + (34*4*68^2 + 136 * v1 y) * u := by
    simp [v1, ZN, ZB, Fin.sum_univ_succ]; ring
  simp only [bden, e1, e2, e3, eF, eγ, e4, SS]
  rw [poteq (G := G) zF]
  rw [← sub_nonneg] at p ⊢
  --> p : 0 ≤ … - (∑ i, (cw ‖x i - pO‖ * ‖x i - pO‖⁻¹ + 4624e-6) + κ * ∑ i, sS ‖x i - pO‖ * ‖x i - pO‖⁻¹ - c0) * φ x ^ 2
  --> ⊢ (long)
  refine p.trans_eq ?_
  have key {s1 s2 s3 s4 s5 s6 a b c d e q u : ℝ} (h : s5 + s6 + s4 = s1 * u + s2 * q + s3 * u) :
    (a + b) * u - (s1 + κ * c - d) * u = s2 * q + (a + b + s3) * u - s4 + (d + e) * u - κ * (c * u) - (s5 + e * u + s6) := by linarith only [h]
  apply key
  simp only [Finset.sum_mul, ← Finset.sum_add_distrib]
  refine Fintype.sum_congr _ _ fun i => ?_
  --> i : Fin 34  ⊢ (long)
  simp only [B, sing, eα, qq]
  generalize x i - pO = y, ∑ i, Ti i (fderiv ℝ φ x) = T
  --> y : Space;  T : ℝ  ⊢ (long)
  simp [Ti, Fin.sum_univ_three, ee]; ring
end
open MeasureTheory
noncomputable section
open Set Function Numerics
structure Bl (x m e : ℝ) : Prop where h : |x - m| ≤ e
section
variable {x y m n e f : ℝ}
lemma Bl.lo (a : Bl x m e) : m - e ≤ x := by linarith [(abs_le.1 a.h).1]
lemma Bl.hi (a : Bl x m e) : x ≤ m + e := by linarith [(abs_le.1 a.h).2]
lemma Bl.of (a : m - e ≤ x) (b : x ≤ m + e) : Bl x m e := ⟨abs_le.2 ⟨by linarith, by linarith⟩⟩
lemma Bl.nn (a : Bl x m e) : 0 ≤ e := (abs_nonneg _).trans a.h
lemma Bl.ab (a : Bl x m e) : |x| ≤ |m| + e := by linarith [a.h, abs_sub_abs_le_abs_sub x m]
lemma Bl.c (x) : Bl x x 0 := ⟨by simp⟩
lemma Bl.icc (h : x ∈ Icc m n) : Bl x ((m+n)/2) ((n-m)/2) := .of (by linarith [h.1]) (by linarith [h.2])
lemma Bl.add (a : Bl x m e) (b : Bl y n f) : Bl (x+y) (m+n) (e+f) := .of (by linarith [a.lo, b.lo]) (by linarith [a.hi, b.hi])
lemma Bl.sub (a : Bl x m e) (b : Bl y n f) : Bl (x-y) (m-n) (e+f) := .of (by linarith [a.lo, b.hi]) (by linarith [a.hi, b.lo])
lemma Bl.mul (a : Bl x m e) (b : Bl y n f) : Bl (x*y) (m*n) (me m e n f) := ⟨by
  --> ⊢ |x * y - m * n| ≤ me m e n f
  rw [show x*y-m*n = m*(y-n) + (x-m)*y by ring, me]; have := a.nn
  --> this : 0 ≤ e  ⊢ |m * (y - n) + (x - m) * y| ≤ |m| * f + e * (|n| + f)
  grw [abs_add_le, abs_mul, abs_mul, a.h, b.h, b.ab]⟩
lemma Bl.pos (a : Bl x m e) : Bl (max x 0) (max m 0) e := ⟨(abs_max_sub_max_le_abs _ _ _).trans a.h⟩
lemma Bl.pos2 (a : Bl x m e) : Bl (max x 0) (max m 0) (if 0 < m + e then e else 0) := by
  split_ifs
  --> h✝ : 0 < m + e  ⊢ Bl (max x 0) (max m 0) e
  · exact a.pos
  --> h✝ : ¬0 < m + e  ⊢ Bl (max x 0) (max m 0) 0
  · rw [max_eq_right (by linarith [a.hi]), max_eq_right (by linarith [a.nn])]; /-> ⊢ Bl 0 0 0 -/ exact .c 0
lemma Bl.sum {s : Finset ℕ} {x m e : ℕ → ℝ} (a : ∀ k, Bl (x k) (m k) (e k)) : Bl (∑ k ∈ s, x k) (∑ k ∈ s, m k) (∑ k ∈ s, e k) := ⟨by
  --> ⊢ |∑ k ∈ s, x k - ∑ k ∈ s, m k| ≤ ∑ k ∈ s, e k
  rw [← Finset.sum_sub_distrib]; /-> ⊢ |∑ x_1 ∈ s, (x x_1 - m x_1)| ≤ ∑ k ∈ s, e k -/ exact (Finset.abs_sum_le_sum_abs _ _).trans (Finset.sum_le_sum fun k _ => (a k).h)⟩
lemma Bl.it {p : Prop} [Decidable p] (a : Bl x m e) (b : Bl y n f) : Bl (if p then x else y) (if p then m else n) (if p then e else f) := by split_ifs <;> assumption
lemma Bl.mvt {g d : ℝ → ℝ} (a : Bl x m e) (h : ∀ y, HasDerivAt g (d y) y) (b : ∀ y, Bl y m e → |d y| ≤ f) : Bl (g x) (g m) (e * f) := ⟨by
  --> ⊢ |g x - g m| ≤ e * f
  have := (convex_closedBall m e).norm_image_sub_le_of_norm_hasDerivWithin_le (fun y _ => (h y).hasDerivWithinAt) (fun y hy => b y ⟨hy⟩) (Metric.mem_closedBall_self a.nn) (y := x) a.h
  --> this : ‖g x - g m‖ ≤ f * ‖x - m‖
  rw [mul_comm]; /-> ⊢ |g x - g m| ≤ f * e -/ exact this.trans (mul_le_mul_of_nonneg_left a.h ((abs_nonneg _).trans (b x a)))⟩
lemma spe (q k s) : sp q (k+1) s = ∑ j ∈ .range (sz q), co q j * max (kn q j - s) 0^(k+1) := by
  refine Finset.sum_congr rfl fun j _ => ?_
  --> j : ℕ;  x✝ : j ∈ Finset.range (sz q)
  --> ⊢ (if s < kn q j then co q j * (kn q j - s) ^ (k + 1) else 0) = co q j * max (kn q j - s) 0 ^ (k + 1)
  split_ifs
  --> h✝ : s < kn q j  ⊢ co q j * (kn q j - s) ^ (k + 1) = co q j * max (kn q j - s) 0 ^ (k + 1)
  · rw [max_eq_left (by linarith)]
  --> h✝ : ¬s < kn q j  ⊢ 0 = co q j * max (kn q j - s) 0 ^ (k + 1)
  · rw [max_eq_right (by linarith)]; /-> ⊢ 0 = co q j * 0 ^ (k + 1) -/ simp
lemma spc (q k) : Continuous (sp q (k+1)) := by rw [funext (spe q k)]; /-> ⊢ Continuous fun x => ∑ j ∈ Finset.range (sz q), co q j * max (kn q j - x) 0 ^ (k + 1) -/ fun_prop
@[fun_prop] lemma spc1 (q) : Continuous (sp q 1) := spc q 0
@[fun_prop] lemma spc2 (q) : Continuous (sp q 2) := spc q 1
@[fun_prop] lemma spc3 (q) : Continuous (sp q 3) := spc q 2
lemma spd (q k : ℕ) (s) : HasDerivAt (sp q (k+2)) (-(k+2) * sp q (k+1) s) s := by
  have d (x : ℝ) : HasDerivAt (fun x : ℝ => max x 0^(k+2)) ((k+2) * max x 0^(k+1)) x := by
    refine hasDerivAt_of_hasDerivAt_of_ne' (x := 0) (g := fun x : ℝ => (k+2) * max x 0^(k+1)) (fun y hy => ?_) (by fun_prop) (by fun_prop) x
    --> y : ℝ;  hy : y ≠ 0  ⊢ HasDerivAt (fun x => max x 0 ^ (k + 2)) ((↑k + 2) * max y 0 ^ (k + 1)) y
    rcases hy.lt_or_gt with h | h
    --> h : y < 0
    · simpa [h.le] using (hasDerivAt_const y (0:ℝ)).congr_of_eventuallyEq (f₁ := fun x : ℝ => max x 0^(k+2)) ((eventually_lt_nhds h).mono fun z hz => by simp [hz.le])
    --> h : 0 < y
    · simpa [h.le] using (hasDerivAt_pow (k+2) y).congr_of_eventuallyEq (f₁ := fun x : ℝ => max x 0^(k+2)) ((eventually_gt_nhds h).mono fun z hz => by simp [hz.le])
  rw [funext (spe q (k+1)), spe, Finset.mul_sum]
  --> ⊢ HasDerivAt (fun x => ∑ j ∈ Finset.range (sz q), co q j * max (kn q j - x) 0 ^ (k + 1 + 1)) (∑ i ∈ Finset.range (sz q), -(↑k + 2) * (co q i * max (kn q i - s) 0 ^ (k + 1))) s
  exact HasDerivAt.fun_sum fun j _ => (((d _).comp_const_sub (kn q j) s).const_mul _).congr_deriv (by ring)
lemma spd2 (q s) : HasDerivAt (sp q 2) (-2 * sp q 1 s) s := (spd q 0 s).congr_deriv (by norm_num)
lemma spd3 (q s) : HasDerivAt (sp q 3) (-3 * sp q 2 s) s := (spd q 1 s).congr_deriv (by norm_num)
lemma Bl.sp1 (q) (a : Bl x m e) : Bl (sp q 1 x) (sp q 1 m) (er q m e) := by
  have l := a.lo; have u := a.hi; have p := a.nn
  --> l : m - e ≤ x;  u : x ≤ m + e;  p : 0 ≤ e
  have := Bl.sum (s := .range (sz q)) (x := fun k => co q k * max (kn q k - x) 0^1)
    (m := fun k => co q k * max (kn q k - m) 0^1 - (x-m) * if m+e < kn q k then co q k else 0)
    (e := fun k => e * if m+e < kn q k then 0 else if m-e < kn q k then |co q k| else 0) fun k => by
      --> k : ℕ
      --> ⊢ Bl (co q k * max (kn q k - x) 0 ^ 1) (co q k * max (kn q k - m) 0 ^ 1 - (x - m) * if m + e < kn q k then co q k else 0) (e * if m + e < kn q k then 0 else if m - e < kn q k then |co q k| else 0)
      simp only [pow_one]; split_ifs
      --> h✝ : m + e < kn q k
      --> ⊢ Bl (co q k * max (kn q k - x) 0) (co q k * max (kn q k - m) 0 - (x - m) * co q k) (e * 0)
      · rw [max_eq_left (by linarith), max_eq_left (by linarith)]; /-> ⊢ Bl (co q k * (kn q k - x)) (co q k * (kn q k - m) - (x - m) * co q k) (e * 0) -/ apply Bl.of <;> linarith
      --> h✝¹ : ¬m + e < kn q k;  h✝ : m - e < kn q k
      --> ⊢ Bl (co q k * max (kn q k - x) 0) (co q k * max (kn q k - m) 0 - (x - m) * 0) (e * |co q k|)
      · simpa [me, mul_comm] using (Bl.c (co q k)).mul ((Bl.c (kn q k)).sub a).pos
      --> h✝¹ : ¬m + e < kn q k;  h✝ : ¬m - e < kn q k
      --> ⊢ Bl (co q k * max (kn q k - x) 0) (co q k * max (kn q k - m) 0 - (x - m) * 0) (e * 0)
      · rw [max_eq_right (by linarith), max_eq_right (by linarith)]; /-> ⊢ Bl (co q k * 0) (co q k * 0 - (x - m) * 0) (e * 0) -/ simp [Bl.c]
  --> this : Bl (∑ k ∈ Finset.range (sz q), co q k * max (kn q k - x) 0 ^ 1) (∑ k ∈ Finset.range (sz q), (co q k * max (kn q k - m) 0 ^ 1 - (x - m) * if m + e < kn q k then co q k else 0)) (∑ k ∈ Finset.range (sz q), e * if m + e < kn q k then 0 else if m - e < kn q k then |co q k| else 0)
  rw [Finset.sum_sub_distrib, ← spe q 0, ← spe q 0, ← Finset.mul_sum, ← Finset.mul_sum] at this
  --> this : Bl (sp q (0 + 1) x) (sp q (0 + 1) m - (x - m) * ∑ i ∈ Finset.range (sz q), if m + e < kn q i then co q i else 0) (e * ∑ i ∈ Finset.range (sz q), if m + e < kn q i then 0 else if m - e < kn q i then |co q i| else 0)
  have b := abs_le.1 ((abs_mul _ _).trans_le (mul_le_mul_of_nonneg_right a.h (abs_nonneg (∑ k ∈ .range (sz q), if m+e < kn q k then co q k else 0))))
  --> b : (-(e * |∑ k ∈ Finset.range (sz q), if m + e < kn q k then co q k else 0|) ≤ (x - m) * ∑ k ∈ Finset.range (sz q), if m + e < kn q k then co q k else 0) ∧ ((x - m) * ∑ k ∈ Finset.range (sz q), if m + e < kn q k then co q k else 0) ≤ e * |∑ k ∈ Finset.range (sz q), if m + e < kn q k then co q k else 0|
  simp only [er]; /-> ⊢ Bl (sp q 1 x) (sp q 1 m) (e * (|∑ k ∈ Finset.range (sz q), if m + e < kn q k then co q k else 0| + ∑ k ∈ Finset.range (sz q), if m + e < kn q k then 0 else if m - e < kn q k then |co q k| else 0)) -/ apply Bl.of <;> linarith [this.lo, this.hi, b.1, b.2]
lemma Bl.sp2 (q) (a : Bl x m e) : Bl (sp q 2 x) (sp q 2 m) (up 2 e (sp q 1 m) (er q m e)) :=
  a.mvt (spd2 q) fun y b => by simpa [abs_mul] using (b.sp1 q).ab
lemma Bl.sp3 (q) (a : Bl x m e) : Bl (sp q 3 x) (sp q 3 m) (up 3 e (sp q 2 m) (up 2 e (sp q 1 m) (er q m e))) :=
  a.mvt (spd3 q) fun y b => by simpa [abs_mul] using (b.sp2 q).ab
lemma spz {q} (h : ∀ k < sz q, kn q k ≤ m) (l : m ≤ x) (k) : sp q k x = 0 :=
  Finset.sum_eq_zero fun j hj => if_neg ((h j (Finset.mem_range.1 hj)).trans l).not_gt
end
def alf (r : ℝ) := 0.5 * sp 1 3 (r^2) + sp 0 3 (r^2) + 0.00000025
def Af (r : ℝ) := alf r + 2 * r^2 * (-3 * sp 0 2 (r^2))
def hd (s : ℝ) := 12 * s * sp 0 1 s - 15 * sp 0 2 s - 3 * sp 1 2 s
def mf (r : ℝ) := ∑ l ∈ .range 4, ∑ k ∈ .range (Numerics.rank l), sp (20+4*k+l) 1 r * (lam l k - 0.5 * sp (20+4*k+l) 1 r)
def cwf (r : ℝ) := r * (sp 2 1 r + mf r + par 0) - 8 * (sp 1 3 (r^2) + sp 0 3 (r^2)) - par 3 * sS r
def orb (k : ℕ) (r : ℝ) := max (r - rf 1) 0 * sp (3+k) 1 r
def ff (r : ℝ) := r * sp 0 3 (r^2)
def fd (r : ℝ) := sp 0 3 (r^2) + 2 * r^2 * (-3 * sp 0 2 (r^2))
@[fun_prop] lemma alfc : Continuous alf := by unfold alf; /-> ⊢ Continuous fun r => 0.5 * sp 1 3 (r ^ 2) + sp 0 3 (r ^ 2) + 25e-8 -/ fun_prop
@[fun_prop] lemma Afc : Continuous Af := by unfold Af; /-> ⊢ Continuous fun r => alf r + 2 * r ^ 2 * (-3 * sp 0 2 (r ^ 2)) -/ fun_prop
@[fun_prop] lemma hdc : Continuous hd := by unfold hd; /-> ⊢ Continuous fun s => 12 * s * sp 0 1 s - 15 * sp 0 2 s - 3 * sp 1 2 s -/ fun_prop
@[fun_prop] lemma cwfc : Continuous cwf := by unfold cwf mf sS; /-> ⊢ Continuous fun r => r * (sp 2 1 r + ∑ l ∈ Finset.range 4, ∑ k ∈ Finset.range (rank l), sp (20 + 4 * k + l) 1 r * (lam l k - 0.5 * sp (20 + 4 * k + l) 1 r) + par 0) - 8 * (sp 1 3 (r ^ 2) + sp 0 3 (r ^ 2)) - par 3 * (4 / 571e-7 ^ 3 * (max (571e-7 - r) 0 * max (571e-7 - r) 0 * (1142e-7 + r))) -/ fun_prop
@[fun_prop] lemma orbc (k) : Continuous (orb k) := by unfold orb; /-> ⊢ Continuous fun r => max (r - rf 1) 0 * sp (3 + k) 1 r -/ fun_prop
lemma cell {x : ℕ → ℝ} {r : ℝ} (n : ℕ) (a : x 0 ≤ r) (b : r ≤ x (n+1)) : ∃ i < n+1, r ∈ Icc (x i) (x (i+1)) := by
  induction n with
  | zero => exact ⟨0, by simp, a, b⟩
  | succ n ih =>
    rcases le_total r (x (n+1)) with h | h
    · obtain ⟨i, c, d⟩ := ih h; exact ⟨i, by omega, d⟩
    · exact ⟨n+1, by omega, h, b⟩
lemma ipsd {n : ℕ} {A M E : ℕ → ℕ → ℝ} {w : ℕ → ℝ} (b : ∀ k j, Bl (A k j) (M k j) (E k j)) (p : ∀ k < n, 0 < w k)
    (h : psd n fun k j => M k j - if k = j then (∑ t ∈ .range n, (E k t + E t k) * w t) / (2 * w k) else 0) : psd n A := by
  intro z
  let T k j := z k^2 * w j / (2 * w k)
  refine (h z).trans (le_of_eq_of_le (b := ∑ k ∈ .range n, ∑ j ∈ .range n, (z k * M k j * z j - E k j * T k j - E k j * T j k)) ?_ ?_)
  --> ⊢ ∑ i ∈ Finset.range n, ∑ j ∈ Finset.range n, z i * (fun k j => M k j - if k = j then (∑ t ∈ Finset.range n, (E k t + E t k) * w t) / (2 * w k) else 0) i j * z j = ∑ k ∈ Finset.range n, ∑ j ∈ Finset.range n, (z k * M k j * z j - E k j * T k j - E k j * T j k)
  · conv_rhs => simp only [Finset.sum_sub_distrib]; rhs; rw [Finset.sum_comm]
    --> ⊢ … = ∑ x ∈ Finset.range n, ∑ x_1 ∈ Finset.range n, z x * M x x_1 * z x_1 - ∑ x ∈ Finset.range n, ∑ x_1 ∈ Finset.range n, E x x_1 * T x x_1 - ∑ y ∈ Finset.range n, ∑ x ∈ Finset.range n, E x y * T y x
    rw [← Finset.sum_sub_distrib, ← Finset.sum_sub_distrib]
    --> ⊢ … = ∑ x ∈ Finset.range n, (… - … - ∑ x_1 ∈ Finset.range n, E x_1 x * T x x_1)
    refine Finset.sum_congr rfl fun k hk => ?_
    --> k : ℕ;  hk : k ∈ Finset.range n
    --> ⊢ ∑ j ∈ Finset.range n, z k * … k j * z j = ∑ x ∈ Finset.range n, z k * M k x * z x - ∑ x ∈ Finset.range n, E k x * T k x - ∑ x ∈ Finset.range n, E x k * T k x
    simp only [mul_sub, sub_mul, Finset.sum_sub_distrib, mul_ite, ite_mul, mul_zero, zero_mul, Finset.sum_ite_eq, hk, if_true, sub_sub]
    --> ⊢ … - z k * ((∑ t ∈ Finset.range n, (E k t + E t k) * w t) / (2 * w k)) * z k = ∑ x ∈ Finset.range n, z k * M k x * z x - (∑ x ∈ Finset.range n, E k x * T k x + ∑ x ∈ Finset.range n, E x k * T k x)
    congr 1
    --> ⊢ … = ∑ x ∈ Finset.range n, E k x * T k x + ∑ x ∈ Finset.range n, E x k * T k x
    simp only [Finset.sum_div, Finset.mul_sum, Finset.sum_mul, ← Finset.sum_add_distrib, T]
    --> ⊢ ∑ i ∈ Finset.range n, z k * ((E k i + E i k) * w i / (2 * w k)) * z k = ∑ x ∈ Finset.range n, (E k x * (z k ^ 2 * w x / (2 * w k)) + E x k * (z k ^ 2 * w x / (2 * w k)))
    exact Finset.sum_congr rfl fun j _ => by ring
  --> ⊢ ∑ k ∈ Finset.range n, ∑ j ∈ Finset.range n, (z k * M k j * z j - E k j * T k j - E k j * T j k) ≤ …
  refine Finset.sum_le_sum fun k hk => Finset.sum_le_sum fun j hj => ?_
  --> k : ℕ;  hk : k ∈ Finset.range n;  j : ℕ;  hj : j ∈ Finset.range n
  --> ⊢ z k * M k j * z j - E k j * T k j - E k j * T j k ≤ z k * A k j * z j
  have := p k (Finset.mem_range.1 hk); have := p j (Finset.mem_range.1 hj)
  --> this✝ : 0 < w k;  this : 0 < w j
  have a : z k * z j ≤ T k j + T j k := by unfold T; field_simp; /-> ⊢ z k * z j * w j * 2 * w k ≤ z k ^ 2 * w j ^ 2 + z j ^ 2 * w k ^ 2 -/ nlinarith only [sq_nonneg (z k * w j - z j * w k)]
  have c : -(z k * z j) ≤ T k j + T j k := by unfold T; field_simp; /-> ⊢ -(z k * z j * w j * 2 * w k) ≤ z k ^ 2 * w j ^ 2 + z j ^ 2 * w k ^ 2 -/ nlinarith only [sq_nonneg (z k * w j + z j * w k)]
  nlinarith only [a, c, (b k j).lo, (b k j).hi]
lemma bfR {i : ℕ} {r : ℝ} (h : r ∈ Icc (rf i) (rf (i+1))) : Bl (r) (fRm i) (fRe i) := Bl.icc h
lemma bfS {i : ℕ} {r : ℝ} (h : r ∈ Icc (rf i) (rf (i+1))) : Bl (r*r) (fSm i) (fSe i) := (Bl.mul (bfR h ) (bfR h ))
lemma bfT {i : ℕ} {r : ℝ} (h : r ∈ Icc (rf i) (rf (i+1))) : Bl (r^2) (fSm i) (fSe i) := by rw [sq]; /-> ⊢ Bl (r * r) (fSm i) (fSe i) -/ exact (bfS h )
lemma bfP1 {i : ℕ} {r : ℝ} (h : r ∈ Icc (rf i) (rf (i+1))) : Bl (sp 0 1 (r^2)) (fP1m i) (fP1e i) := (Bl.sp1 _ (bfT h))
lemma bfP2 {i : ℕ} {r : ℝ} (h : r ∈ Icc (rf i) (rf (i+1))) : Bl (sp 0 2 (r^2)) (fP2m i) (fP2e i) := Bl.sp2 _ (bfT h)
lemma bfP3 {i : ℕ} {r : ℝ} (h : r ∈ Icc (rf i) (rf (i+1))) : Bl (sp 0 3 (r^2)) (fP3m i) (fP3e i) := Bl.sp3 _ (bfT h)
lemma bfG1 {i : ℕ} {r : ℝ} (h : r ∈ Icc (rf i) (rf (i+1))) : Bl (sp 1 1 (r^2)) (fG1m i) (fG1e i) := (Bl.sp1 _ (bfT h))
lemma bfG2 {i : ℕ} {r : ℝ} (h : r ∈ Icc (rf i) (rf (i+1))) : Bl (sp 1 2 (r^2)) (fG2m i) (fG2e i) := Bl.sp2 _ (bfT h)
lemma bfG3 {i : ℕ} {r : ℝ} (h : r ∈ Icc (rf i) (rf (i+1))) : Bl (sp 1 3 (r^2)) (fG3m i) (fG3e i) := Bl.sp3 _ (bfT h)
lemma bfAl {i : ℕ} {r : ℝ} (h : r ∈ Icc (rf i) (rf (i+1))) : Bl (alf r) (fAlm i) (fAle i) := (Bl.add (Bl.add (Bl.mul (Bl.c _) (bfG3 h )) (bfP3 h )) (Bl.c _))
lemma bfA {i : ℕ} {r : ℝ} (h : r ∈ Icc (rf i) (rf (i+1))) : Bl (Af r) (fAm i) (fAe i) := (Bl.add (bfAl h ) (Bl.mul (Bl.mul (Bl.c _) (bfT h)) (Bl.mul (Bl.c _) (bfP2 h ))))
lemma bfB {i : ℕ} {r : ℝ} (h : r ∈ Icc (rf i) (rf (i+1))) : Bl (r * hd (r^2)) (fBm i) (fBe i) := (Bl.mul (bfR h ) (Bl.sub (Bl.sub (Bl.mul (Bl.mul (Bl.c _) (bfT h)) (bfP1 h )) (Bl.mul (Bl.c _) (bfP2 h ))) (Bl.mul (Bl.c _) (bfG2 h ))))
lemma bfM {i : ℕ} {r : ℝ} (h : r ∈ Icc (rf i) (rf (i+1))) : Bl (mf r) (fMm i) (fMe i) := (Bl.sum fun l => (Bl.sum fun k => (Bl.mul (Bl.sp1 _ (bfR h )) (Bl.sub (Bl.c _) (Bl.mul (Bl.c _) (Bl.sp1 _ (bfR h )))))))
lemma bfN {i : ℕ} {r : ℝ} (h : r ∈ Icc (rf i) (rf (i+1))) : Bl (sS r) (fNm i) (fNe i) := (Bl.mul (Bl.c _) (Bl.mul (Bl.mul (Bl.pos2 (Bl.sub (Bl.c _) (bfR h ))) (Bl.pos2 (Bl.sub (Bl.c _) (bfR h )))) (Bl.add (Bl.c _) (bfR h ))))
lemma bfC {i : ℕ} {r : ℝ} (h : r ∈ Icc (rf i) (rf (i+1))) : Bl (cwf r) (fCm i) (fCe i) := (Bl.sub (Bl.sub (Bl.mul (bfR h ) (Bl.add (Bl.add (Bl.sp1 _ (bfR h )) (bfM h )) (Bl.c _))) (Bl.mul (Bl.c _) (Bl.add (bfG3 h ) (bfP3 h )))) (Bl.mul (Bl.c _) (bfN h )))
lemma bfX {i : ℕ} {r : ℝ} (h : r ∈ Icc (rf i) (rf (i+1))) : Bl (r^2 * Af r) (fXm i) (fXe i) := (Bl.mul (bfT h) (bfA h ))
lemma bfY {i : ℕ} {r : ℝ} (h : r ∈ Icc (rf i) (rf (i+1))) : Bl (r^2 * (r * hd (r^2))) (fYm i) (fYe i) := (Bl.mul (bfT h) (bfB h ))
lemma bfZ {i : ℕ} {r : ℝ} (h : r ∈ Icc (rf i) (rf (i+1))) (l : ℕ) : Bl (r * cwf r + 2 * (l:ℝ) * alf r) (fZm i l) (fZe i l) := (Bl.add (Bl.mul (bfR h ) (bfC h )) (Bl.mul (Bl.c _) (bfAl h )))
lemma bfO {i : ℕ} {r : ℝ} (h : r ∈ Icc (rf i) (rf (i+1))) (k : ℕ) : Bl (orb k r) (fOm i k) (fOe i k) := (Bl.mul (Bl.pos2 (Bl.sub (bfR h ) (Bl.c _))) (Bl.sp1 _ (bfR h )))
lemma bfQ {i : ℕ} {r : ℝ} (h : r ∈ Icc (rf i) (rf (i+1))) (k : ℕ) : Bl (r * orb k r) (fQm i k) (fQe i k) := (Bl.mul (bfR h ) (bfO h k))
lemma bcR {i : ℕ} {r : ℝ} (h : r ∈ Icc (rc i) (rc (i+1))) : Bl (r) (cRm i) (cRe i) := Bl.icc h
lemma bcS {i : ℕ} {r : ℝ} (h : r ∈ Icc (rc i) (rc (i+1))) : Bl (r*r) (cSm i) (cSe i) := (Bl.mul (bcR h ) (bcR h ))
lemma bcT {i : ℕ} {r : ℝ} (h : r ∈ Icc (rc i) (rc (i+1))) : Bl (r^2) (cSm i) (cSe i) := by rw [sq]; /-> ⊢ Bl (r * r) (cSm i) (cSe i) -/ exact (bcS h )
lemma bcP1 {i : ℕ} {r : ℝ} (h : r ∈ Icc (rc i) (rc (i+1))) : Bl (sp 0 1 (r^2)) (cP1m i) (cP1e i) := (Bl.sp1 _ (bcT h))
lemma bcP2 {i : ℕ} {r : ℝ} (h : r ∈ Icc (rc i) (rc (i+1))) : Bl (sp 0 2 (r^2)) (cP2m i) (cP2e i) := Bl.sp2 _ (bcT h)
lemma bcP3 {i : ℕ} {r : ℝ} (h : r ∈ Icc (rc i) (rc (i+1))) : Bl (sp 0 3 (r^2)) (cP3m i) (cP3e i) := Bl.sp3 _ (bcT h)
lemma bcG1 {i : ℕ} {r : ℝ} (h : r ∈ Icc (rc i) (rc (i+1))) : Bl (sp 1 1 (r^2)) (cG1m i) (cG1e i) := (Bl.sp1 _ (bcT h))
lemma bcG2 {i : ℕ} {r : ℝ} (h : r ∈ Icc (rc i) (rc (i+1))) : Bl (sp 1 2 (r^2)) (cG2m i) (cG2e i) := Bl.sp2 _ (bcT h)
lemma bcG3 {i : ℕ} {r : ℝ} (h : r ∈ Icc (rc i) (rc (i+1))) : Bl (sp 1 3 (r^2)) (cG3m i) (cG3e i) := Bl.sp3 _ (bcT h)
lemma bcF {i : ℕ} {r : ℝ} (h : r ∈ Icc (rc i) (rc (i+1))) : Bl (ff r) (cFm i) (cFe i) := (Bl.mul (bcR h ) (bcP3 h ))
lemma bcD {i : ℕ} {r : ℝ} (h : r ∈ Icc (rc i) (rc (i+1))) : Bl (fd r) (cDm i) (cDe i) := (Bl.add (bcP3 h ) (Bl.mul (Bl.mul (Bl.c _) (bcT h)) (Bl.mul (Bl.c _) (bcP2 h ))))
lemma bcE {i : ℕ} {r : ℝ} (h : r ∈ Icc (rc i) (rc (i+1))) : Bl (sp 2 1 r) (cEm i) (cEe i) := (Bl.sp1 _ (bcR h ))
lemma bcW {i : ℕ} {r : ℝ} (h : r ∈ Icc (rc i) (rc (i+1))) (l : ℕ) (k : ℕ) : Bl (sp (20+4*k+l) 1 r) (cWm i l k) (cWe i l k) := (Bl.sp1 _ (bcR h ))
end
open MeasureTheory
noncomputable section
open Set Function Numerics
def Lg (l : ℕ) (r u v : ℝ) := r^2 * Af r * v^2 + r^2 * (r * hd (r^2)) * (u * v) + (r * cwf r + 2 * (l:ℝ) * alf r) * u^2
lemma ricalg (m : ℕ) (V D : ℕ → ℕ → ℝ) (q z d : ℕ → ℝ) (a b c : ℝ) (d1 : d m = z (m+1)) (d2 : ∀ k < m, d k = q k * z m) :
    ∑ k ∈ .range (m+2), ∑ j ∈ .range (m+2), z k * (if k = m+1 then (if j = m+1 then a else (V m j + V j m) + if j = m then b else 0) else
      if j = m+1 then 0 else D k j + if k = m then (∑ t ∈ .range m, q t * (V t j + V j t)) + (if j = m then c else 0) else 0) * z j
    = a * z (m+1)^2 + b * (z m * z (m+1)) + c * z m^2 + ∑ k ∈ .range (m+1), ∑ j ∈ .range (m+1), ((d k * V k j + z k * D k j) * z j + z k * V k j * d j) := by
  have e : ∑ k ∈ .range (m+1), ∑ j ∈ .range (m+1), ((d k * V k j + z k * D k j) * z j + z k * V k j * d j) =
      ∑ k ∈ .range (m+1), ∑ j ∈ .range (m+1), z k * D k j * z j + ∑ j ∈ .range (m+1), (∑ k ∈ .range (m+1), d k * (V k j + V j k)) * z j := by
    simp only [Finset.sum_add_distrib, Finset.sum_mul]
    --> ⊢ ∑ x ∈ Finset.range (m + 1), ∑ x_1 ∈ Finset.range (m + 1), (d x * V x x_1 + z x * D x x_1) * z x_1 + ∑ x ∈ Finset.range (m + 1), ∑ x_1 ∈ Finset.range (m + 1), z x * V x x_1 * d x_1 = … + ∑ x ∈ Finset.range (m + 1), ∑ i ∈ Finset.range (m + 1), d i * (V i x + V x i) * z x
    conv_lhs => rhs; rw [Finset.sum_comm]
    --> ⊢ … + ∑ y ∈ Finset.range (m + 1), ∑ x ∈ Finset.range (m + 1), z x * V x y * d y = …
    conv_rhs => rhs; rw [Finset.sum_comm]
    --> ⊢ … = … + ∑ y ∈ Finset.range (m + 1), ∑ x ∈ Finset.range (m + 1), d y * (V y x + V x y) * z x
    simp only [← Finset.sum_add_distrib]
    --> ⊢ ∑ x ∈ Finset.range (m + 1), ∑ x_1 ∈ Finset.range (m + 1), (… + z x_1 * V x_1 x * d x) = ∑ x ∈ Finset.range (m + 1), ∑ x_1 ∈ Finset.range (m + 1), (z x * D x x_1 * z x_1 + d x * (V x x_1 + V x_1 x) * z x_1)
    exact Finset.sum_congr rfl fun _ _ => Finset.sum_congr rfl fun _ _ => by ring
  have f j : ∑ k ∈ .range (m+1), d k * (V k j + V j k) = z m * (∑ t ∈ .range m, q t * (V t j + V j t)) + z (m+1) * (V m j + V j m) := by
    rw [Finset.sum_range_succ, d1, Finset.mul_sum]; congr 1
    --> ⊢ ∑ x ∈ Finset.range m, d x * (V x j + V j x) = ∑ i ∈ Finset.range m, z m * (q i * (V i j + V j i))
    exact Finset.sum_congr rfl fun k h => by rw [d2 k (Finset.mem_range.1 h)]; /-> k : ℕ;  h : k ∈ Finset.range m  ⊢ q k * z m * (V k j + V j k) = z m * (q k * (V k j + V j k)) -/ ring
  rw [e]; simp only [f]
  --> ⊢ … = … + (∑ k ∈ Finset.range (m + 1), ∑ j ∈ Finset.range (m + 1), z k * D k j * z j + ∑ x ∈ Finset.range (m + 1), (z m * ∑ t ∈ Finset.range m, q t * (V t x + V x t) + z (m + 1) * (V m x + V x m)) * z x)
  have n k (h : k ∈ Finset.range (m+1)) : k ≠ m+1 := (Finset.mem_range.1 h).ne
  simp +contextual only [Finset.sum_range_succ _ (m+1), n, if_true, if_false]
  --> ⊢ ∑ x ∈ Finset.range (m + 1), (∑ x_1 ∈ Finset.range (m + 1), z x * (D x x_1 + if x = m then ∑ t ∈ Finset.range m, q t * (V t x_1 + V x_1 t) + if x_1 = m then c else 0 else 0) * z x_1 + z x * 0 * z (m + 1)) + (∑ x ∈ Finset.range (m + 1), z (m + 1) * (V m x + V x m + if x = m then b else 0) * z x + z (m + 1) * a * z (m + 1)) = …
  simp [mul_add, add_mul, Finset.sum_add_distrib]; ring
lemma radial (F : Facts) {l : ℕ} (hl : l < 2) {χ : ℕ → ℝ → ℝ} (hχ : ∀ k r, r^2 * χ k r = r * orb k r) :
    Rad 2.640625 (fun r => r^2 * Af r) (fun r => r^2 * (r * hd (r^2))) (fun r => r * cwf r + 2 * (l:ℝ) * alf r) (mo l) χ := by
  obtain ⟨-, -, -, -, -, -, ⟨r0, rR, rm⟩, -, al, h0, h1, h2, h3, -⟩ := F
  --> r0 : rf 0 = 0;  rR : rf (nf + 1) = 2.640625;  rm : ∀ i < nf + 1, rf i < rf (i + 1)
  --> al : ∀ i < nf + 1, 0 ≤ fAlm i - fAle i
  --> h0 : 0 < fAm 0 - fAe 0 ∧ rf 1 * (|fBm 0 + 2 * par 4| + fBe 0) ^ 2 ≤ 4 * (fAm 0 - fAe 0) * (fCm 0 - fCe 0 + 2 * par 4)
  --> h1 : ∀ l < 2, par 4 * rf 1 ^ 2 ≤ VT l 1 (mo l) (mo l)
  --> h2 : ∀ l < 2, psd (mo l + 1) fun k j => (if k = j ∧ k < mo l then 1 else 0) - VT l (nf + 1) k j
  --> h3 : ∀ l < 2, ∀ i < nf, (∀ k < mo l + 2, 0 < om l (i + 1) k) ∧ psd (mo l + 2) fun k j => Mm l (mo l) (i + 1) k j - if k = j then (∑ t ∈ Finset.range (mo l + 2), (Me l (mo l) (i + 1) k t + Me l (mo l) (i + 1) t k) * om l (i + 1) t) / (2 * om l (i + 1) k) else 0
  replace h1 := h1 l hl; replace h2 := h2 l hl; replace h3 := h3 l hl
  --> h1 : par 4 * rf 1 ^ 2 ≤ VT l 1 (mo l) (mo l)
  --> h2 : psd (mo l + 1) fun k j => (if k = j ∧ k < mo l then 1 else 0) - VT l (nf + 1) k j
  --> h3 : ∀ i < nf, (∀ k < mo l + 2, 0 < om l (i + 1) k) ∧ psd (mo l + 2) fun k j => Mm l (mo l) (i + 1) k j - if k = j then (∑ t ∈ Finset.range (mo l + 2), (Me l (mo l) (i + 1) k t + Me l (mo l) (i + 1) t k) * om l (i + 1) t) / (2 * om l (i + 1) k) else 0
  generalize mo l = m at *
  --> m : ℕ;  h1 : par 4 * rf 1 ^ 2 ≤ VT l 1 m m
  --> h2 : psd (m + 1) fun k j => (if k = j ∧ k < m then 1 else 0) - VT l (nf + 1) k j
  --> h3 : ∀ i < nf, (∀ k < m + 2, 0 < om l (i + 1) k) ∧ psd (m + 2) fun k j => Mm l m (i + 1) k j - if k = j then (∑ t ∈ Finset.range (m + 2), (Me l m (i + 1) k t + Me l m (i + 1) t k) * om l (i + 1) t) / (2 * om l (i + 1) k) else 0
  --> ⊢ Rad 2.640625 (fun r => r ^ 2 * Af r) (fun r => r ^ 2 * (r * hd (r ^ 2))) … m χ
  intro u v cu cv du
  --> u v : ℝ → ℝ;  cu : Continuous u;  cv : Continuous v;  du : ∀ (r : ℝ), HasDerivAt u (v r) r
  --> ⊢ 0 ≤ (∫ (r : ℝ) in 0..2.640625, (fun r => r ^ 2 * Af r) r * v r ^ 2 + (fun r => r ^ 2 * (r * hd (r ^ 2))) r * (u r * v r) + … r * u r ^ 2) + ∑ k ∈ Finset.range m, (∫ (r : ℝ) in 0..2.640625, r ^ 2 * χ k r * u r) ^ 2
  simp only [hχ]
  --> ⊢ 0 ≤ (∫ (r : ℝ) in 0..2.640625, r ^ 2 * Af r * v r ^ 2 + r ^ 2 * (r * hd (r ^ 2)) * (u r * v r) + (r * cwf r + 2 * ↑l * alf r) * u r ^ 2) + ∑ x ∈ Finset.range m, (∫ (r : ℝ) in 0..2.640625, r * orb x r * u r) ^ 2
  let f r := Lg l r (u r) (v r)
  have cf : Continuous f := by unfold f Lg; /-> ⊢ Continuous fun r => r ^ 2 * Af r * v r ^ 2 + r ^ 2 * (r * hd (r ^ 2)) * (u r * v r) + (r * cwf r + 2 * ↑l * alf r) * u r ^ 2 -/ fun_prop
  have ftc {g d : ℝ → ℝ} {a b : ℝ} (h : a ≤ b) (D : ∀ r, HasDerivAt g (d r) r) (p : ∀ r ∈ Icc a b, 0 ≤ f r + d r) : g a - g b ≤ ∫ r in a..b, f r := by
    have := intervalIntegral.sub_le_integral_of_hasDeriv_right_of_le h (fun r _ => (D r).fun_neg.continuousAt.continuousWithinAt) (fun r _ => (D r).fun_neg.hasDerivWithinAt) cf.integrableOn_Icc
      fun r hr => by linarith only [p r (Ioo_subset_Icc_self hr)]
    --> this : -g b - -g a ≤ ∫ (y : ℝ) in a..b, f y
    linarith only [this]
  let z (r : ℝ) (k : ℕ) := if k < m then ∫ s in 0..r, s * orb k s * u s else if k = m then u r else v r
  let d (r : ℝ) (k : ℕ) := if k < m then r * orb k r * u r else v r
  have zm r : z r m = u r := by simp [z]
  have zn r : z r (m+1) = v r := by simp [z]
  have dz r k (h : k ∈ Finset.range (m+1)) : HasDerivAt (z · k) (d r k) r := by
    by_cases a : k < m
    --> a : k < m
    · simp only [z, d, a, if_true]; /-> ⊢ HasDerivAt (fun x => ∫ (s : ℝ) in 0..x, s * orb k s * u s) (r * orb k r * u r) r -/ exact (Continuous.integral_hasStrictDerivAt (f := fun s => s * orb k s * u s) (by fun_prop) _ _).hasDerivAt
    --> a : ¬k < m
    · simpa [z, d, show k = m by have := Finset.mem_range.1 h; omega] using du r
  let E i := ∑ k ∈ .range (m+1), ∑ j ∈ .range (m+1), z (rf i) k * VT l i k j * z (rf i) j
  have st i (hi : i ∈ Finset.range nf) : E (i+1) - E (i+1+1) ≤ ∫ r in rf (i+1)..rf (i+1+1), f r := by
    have hi := Finset.mem_range.1 hi
    --> hi : i < nf
    have H := h3 i hi; have lt := rm (i+1) (by omega)
    --> H : (∀ k < m + 2, 0 < om l (i + 1) k) ∧ psd (m + 2) fun k j => Mm l m (i + 1) k j - if k = j then (∑ t ∈ Finset.range (m + 2), (Me l m (i + 1) k t + Me l m (i + 1) t k) * om l (i + 1) t) / (2 * om l (i + 1) k) else 0
    --> lt : rf (i + 1) < rf (i + 1 + 1)
    generalize i+1 = n at H lt ⊢
    --> n : ℕ
    --> H : (∀ k < m + 2, 0 < om l n k) ∧ psd (m + 2) fun k j => Mm l m n k j - if k = j then (∑ t ∈ Finset.range (m + 2), (Me l m n k t + Me l m n t k) * om l n t) / (2 * om l n k) else 0
    --> lt : rf n < rf (n + 1)  ⊢ E n - E (n + 1) ≤ ∫ (r : ℝ) in rf n..rf (n + 1), f r
    have ps := sub_pos.2 lt
    --> ps : 0 < rf (n + 1) - rf n
    let D k j := (VT l (n+1) k j - VT l n k j) / (rf (n+1) - rf n)
    let V (r : ℝ) k j := VT l n k j + (r - rf n) * D k j
    have dV r k j : HasDerivAt (V · k j) (D k j) r := ((((hasDerivAt_id r).sub_const _).mul_const _).const_add _).congr_deriv (one_mul _)
    have := ftc lt.le (fun r => HasDerivAt.fun_sum fun k hk => HasDerivAt.fun_sum fun j hj => ((dz r k hk).fun_mul (dV r k j)).fun_mul (dz r j hj)) fun r hr => by
      --> r : ℝ;  hr : r ∈ Icc (rf n) (rf (n + 1))
      --> ⊢ 0 ≤ f r + ∑ i ∈ Finset.range (m + 1), ∑ i_1 ∈ Finset.range (m + 1), ((d r i * V r i i_1 + z r i * D i i_1) * z r i_1 + z r i * V r i i_1 * d r i_1)
      have bV k j : Bl (V r k j) ((VT l n k j + VT l (n+1) k j) * 0.5) (|VT l (n+1) k j - VT l n k j| * 0.5) := ⟨by
        --> k j : ℕ  ⊢ |V r k j - (VT l n k j + VT l (n + 1) k j) * 0.5| ≤ |VT l (n + 1) k j - VT l n k j| * 0.5
        rw [show V r k j - _ = (VT l (n+1) k j - VT l n k j) * ((r - rf n)/(rf (n+1) - rf n) - 0.5) by simp only [V, D]; ring, abs_mul]
        --> ⊢ |VT l (n + 1) k j - VT l n k j| * |(r - rf n) / (rf (n + 1) - rf n) - 0.5| ≤ …
        refine mul_le_mul_of_nonneg_left (abs_le.2 ?_) (abs_nonneg _)
        --> ⊢ -0.5 ≤ (r - rf n) / (rf (n + 1) - rf n) - 0.5 ∧ (r - rf n) / (rf (n + 1) - rf n) - 0.5 ≤ 0.5
        constructor <;> linarith only [div_nonneg (sub_nonneg.2 hr.1) ps.le, (div_le_one ps).2 (sub_le_sub_right hr.2 _)]⟩
      have bU k j := (bV k j).add (bV j k)
      --> bU : ∀ (k j : ℕ), Bl (V r k j + V r j k) ((VT l n k j + VT l (n + 1) k j) * 0.5 + (VT l n j k + VT l (n + 1) j k) * 0.5) (|VT l (n + 1) k j - VT l n k j| * 0.5 + |VT l (n + 1) j k - VT l n j k| * 0.5)
      have A := ricalg m (V r) D (fun k => r * orb k r) (z r) (d r) (r^2 * Af r) (r^2 * (r * hd (r^2))) (r * cwf r + 2 * (l:ℝ) * alf r) (by simp [zn, d]) (fun k h => by simp [zm, d, h])
      rw [zm, zn] at A
      refine le_of_le_of_eq (ipsd (M := Mm l m n) (E := Me l m n) (fun k j => ?_) H.1 H.2 (z r)) A
      --> k j : ℕ
      --> ⊢ Bl (if k = m + 1 then if j = m + 1 then r ^ 2 * Af r else V r m j + V r j m + if j = m then r ^ 2 * (r * hd (r ^ 2)) else 0 else if j = m + 1 then 0 else D k j + if k = m then ∑ t ∈ Finset.range m, r * orb t r * (V r t j + V r j t) + if j = m then r * cwf r + 2 * ↑l * alf r else 0 else 0) (Mm l m n k j) (Me l m n k j)
      exact .it (.it (bfX hr) ((bU m j).add (.it (bfY hr) (.c 0)))) (.it (.c 0) ((Bl.c _).add (.it ((Bl.sum fun t => (bfQ hr t).mul (bU t j)).add (.it (bfZ hr l) (.c 0))) (.c 0))))
    --> this : ∑ i ∈ Finset.range (m + 1), ∑ i_1 ∈ Finset.range (m + 1), z (rf n) i * V (rf n) i i_1 * z (rf n) i_1 - ∑ i ∈ Finset.range (m + 1), ∑ i_1 ∈ Finset.range (m + 1), z (rf (n + 1)) i * V (rf (n + 1)) i i_1 * z (rf (n + 1)) i_1 ≤ ∫ (r : ℝ) in rf n..rf (n + 1), f r
    simpa only [V, D, sub_self, zero_mul, add_zero, mul_div_cancel₀ _ ps.ne', add_sub_cancel] using this
  have S := Finset.sum_le_sum st
  --> S : ∑ i ∈ Finset.range nf, (E (i + 1) - E (i + 1 + 1)) ≤ ∑ i ∈ Finset.range nf, ∫ (r : ℝ) in rf (i + 1)..rf (i + 1 + 1), f r
  rw [Finset.sum_range_sub' (fun i => E (i+1)), intervalIntegral.sum_integral_adjacent_intervals (a := fun i => rf (i+1)) fun _ _ => cf.intervalIntegrable _ _] at S
  --> S : E (0 + 1) - E (nf + 1) ≤ ∫ (x : ℝ) in rf (0 + 1)..rf (nf + 1), f x
  have p1 : 0 < rf 1 := r0 ▸ rm 0 (by omega)
  have A := ftc p1.le (fun r => ((hasDerivAt_pow 2 r).const_mul (par 4)).fun_mul ((du r).fun_pow 2)) fun r hr => by
    --> r : ℝ;  hr : r ∈ Icc 0 (rf 1)
    --> ⊢ 0 ≤ f r + (par 4 * (↑2 * r ^ (2 - 1)) * u r ^ 2 + par 4 * r ^ 2 * (↑2 * u r ^ (2 - 1) * v r))
    have h : r ∈ Icc (rf 0) (rf (0+1)) := by rwa [r0]
    have a := (bfA h).lo; have b := ((bfB h).add (.c (2 * par 4))).ab; have c := (bfC h).lo
    --> a : fAm 0 - fAe 0 ≤ Af r;  b : |r * hd (r ^ 2) + 2 * par 4| ≤ |fBm 0 + 2 * par 4| + (fBe 0 + 0)
    --> c : fCm 0 - fCe 0 ≤ cwf r
    rw [add_zero] at b
    --> b : |r * hd (r ^ 2) + 2 * par 4| ≤ |fBm 0 + 2 * par 4| + fBe 0
    have a0 := h0.1.trans_le a
    --> a0 : 0 < Af r
    have c0 := nonneg_of_mul_nonneg_right (le_trans (by positivity) h0.2) (mul_pos four_pos h0.1)
    --> c0 : 0 ≤ fCm 0 - fCe 0 + 2 * par 4
    have e : r * |r * hd (r^2) + 2 * par 4|^2 ≤ 4 * Af r * (cwf r + 2 * par 4) := le_trans (by gcongr; exact hr.2) (h0.2.trans (by gcongr))
    rw [sq_abs] at e
    --> e : r * (r * hd (r ^ 2) + 2 * par 4) ^ 2 ≤ 4 * Af r * (cwf r + 2 * par 4)
    refine nonneg_of_mul_nonneg_right ?_ a0
    --> ⊢ 0 ≤ Af r * (f r + (par 4 * (↑2 * r ^ (2 - 1)) * u r ^ 2 + par 4 * r ^ 2 * (↑2 * u r ^ (2 - 1) * v r)))
    norm_num [f, Lg]
    --> ⊢ 0 ≤ Af r * (r ^ 2 * Af r * v r ^ 2 + r ^ 2 * (r * hd (r ^ 2)) * (u r * v r) + (r * cwf r + 2 * ↑l * alf r) * u r ^ 2 + (par 4 * (2 * r) * u r ^ 2 + par 4 * r ^ 2 * (2 * u r * v r)))
    have := (al 0 (by omega)).trans (bfAl h).lo
    --> this : 0 ≤ alf r
    linarith only [show 0 ≤ Af r * l * alf r * u r^2 by positivity, mul_le_mul_of_nonneg_left e (mul_nonneg hr.1 (sq_nonneg (u r))), sq_nonneg (r * (2 * Af r * v r + (r * hd (r^2) + 2 * par 4) * u r))]
  --> A : par 4 * 0 ^ 2 * u 0 ^ 2 - par 4 * rf 1 ^ 2 * u (rf 1) ^ 2 ≤ ∫ (r : ℝ) in 0..rf 1, f r
  have z0 k (h : k ∈ Finset.range m) : z (rf 1) k = 0 := by
    simp only [z, Finset.mem_range.1 h, if_true]
    --> ⊢ ∫ (s : ℝ) in 0..rf 1, s * orb k s * u s = 0
    rw [intervalIntegral.integral_congr (g := fun _ => 0) fun r hr => by rw [uIcc_of_le p1.le] at hr; simp [orb, hr.2]]; /-> ⊢ ∫ (x : ℝ) in 0..rf 1, 0 = 0 -/ simp
  have B : E 1 = u (rf 1) * VT l 1 m m * u (rf 1) := by
    simp +contextual only [E, Finset.sum_range_succ, z0, zm, mul_zero, zero_mul, Finset.sum_const_zero, zero_add]
  have C : E (nf+1) ≤ ∑ k ∈ .range m, (∫ r in 0..rf (nf+1), r * orb k r * u r)^2 := by
    have := h2 (z (rf (nf+1)))
    simp only [mul_sub, sub_mul, Finset.sum_sub_distrib, sub_nonneg] at this
    --> this : ∑ x ∈ Finset.range (m + 1), ∑ x_1 ∈ Finset.range (m + 1), z (rf (nf + 1)) x * VT l (nf + 1) x x_1 * z (rf (nf + 1)) x_1 ≤ ∑ x ∈ Finset.range (m + 1), ∑ x_1 ∈ Finset.range (m + 1), (z (rf (nf + 1)) x * if x = x_1 ∧ x < m then 1 else 0) * z (rf (nf + 1)) x_1
    refine this.trans_eq ?_
    --> ⊢ ∑ x ∈ Finset.range (m + 1), ∑ x_1 ∈ Finset.range (m + 1), (z (rf (nf + 1)) x * if x = x_1 ∧ x < m then 1 else 0) * z (rf (nf + 1)) x_1 = …
    rw [Finset.sum_range_succ]; simp only [lt_irrefl, and_false, if_false, mul_zero, zero_mul, Finset.sum_const_zero, add_zero]
    --> ⊢ ∑ x ∈ Finset.range m, … = …
    refine Finset.sum_congr rfl fun k hk => ?_
    --> k : ℕ;  hk : k ∈ Finset.range m
    --> ⊢ ∑ x ∈ Finset.range (m + 1), (z (rf (nf + 1)) k * if k = x ∧ k < m then 1 else 0) * z (rf (nf + 1)) x = …
    have h := Finset.mem_range.1 hk
    --> h : k < m
    simp [h, h.le]; /-> ⊢ z (rf (nf + 1)) k * z (rf (nf + 1)) k = (∫ (r : ℝ) in 0..rf (nf + 1), r * orb k r * u r) ^ 2 -/ simp [z, h, sq]
  have I := intervalIntegral.integral_add_adjacent_intervals (cf.intervalIntegrable (μ := volume) 0 (rf 1)) (cf.intervalIntegrable _ (rf (nf+1)))
  --> I : (∫ (x : ℝ) in 0..rf 1, f x) + ∫ (x : ℝ) in rf 1..rf (nf + 1), f x = ∫ (x : ℝ) in 0..rf (nf + 1), f x
  rw [← rR]; change 0 ≤ (∫ r in 0..rf (nf+1), f r) + _
  --> ⊢ 0 ≤ (∫ (r : ℝ) in 0..rf (nf + 1), f r) + ∑ x ∈ Finset.range m, (∫ (r : ℝ) in 0..rf (nf + 1), r * orb x r * u r) ^ 2
  simp only [zero_add] at S
  --> S : E 1 - E (nf + 1) ≤ ∫ (x : ℝ) in rf 1..rf (nf + 1), f x
  linarith only [S, A, B, C, I, mul_le_mul_of_nonneg_right h1 (sq_nonneg (u (rf 1)))]
lemma cuble {a b c d t h s : ℝ} (l : t ≤ s) (u : s ≤ t + h) : a + b*s + c*s^2 + d*s^3 ≤ cub a b c d t h := by
  have k {x y : ℝ} (p : ℝ) (e : x ≤ y) : p + (s-t) * x ≤ p + h * max y 0 := by
    nlinarith [mul_le_mul_of_nonneg_left (e.trans (le_max_left y 0)) (sub_nonneg.2 l), le_max_right y 0]
  exact le_of_eq_of_le (by ring) (k (a + (b + (c + d*t)*t)*t) (k (b + (c + d*t)*t + (c + d*t + d*t)*t) (k (c + d*t + 2*(d*t)) (le_refl d))))
lemma okps {g p x z y a b c d s X Z w : ℝ} (hw : w ≤ X) (p0 : 0 ≤ p) (X0 : 0 ≤ X) (hx : X ≤ x) (z0 : 0 ≤ z) (hz : z ≤ Z) (hy : Z ≤ y) (D : 0 < X + s*Z) (n : ℕ) :
    ∀ t h, okp n t h g p x z y a b c d w = 1 → 0 ≤ t → t ≤ s → s ≤ t + h → √(X + s*Z) * (a + b*s + c*s^2 + d*s^3) ≤ g + p * (s*Z/(X + s*Z)) := by
  induction n with
  --> ⊢ ∀ (t h : ℝ), okp 0 t h g p x z y a b c d w = 1 → …
  | zero => intro t h H; rw [okp] at H; /-> t h : ℝ;  H : (if 0 = 0 then 0 else if sm (cub a b c d t h) (x + (t + h) * y) (w + t * z) ≤ g + p * (t * z / (x + t * z)) then 1 else if okp (0 - 1) t (h * 0.5) g p x z y a b c d w = 1 then okp (0 - 1) (t + h * 0.5) (h * 0.5) g p x z y a b c d w else 0) = 1 -/ simp at H
  | succ n ih =>
    --> ih : ∀ (t h : ℝ), okp n t h g p x z y a b c d w = 1 → 0 ≤ t → t ≤ s → s ≤ t + h → √(X + s * Z) * (a + b * s + c * s ^ 2 + d * s ^ 3) ≤ g + p * (s * Z / (X + s * Z))
    --> ⊢ ∀ (t h : ℝ), okp (n + 1) t h g p x z y a b c d w = 1 → …
    intro t h H t0 l u
    --> t h : ℝ;  H : okp (n + 1) t h g p x z y a b c d w = 1;  t0 : 0 ≤ t;  l : t ≤ s;  u : s ≤ t + h
    rw [okp, if_neg n.succ_ne_zero, Nat.add_sub_cancel] at H
    --> H : (if sm (cub a b c d t h) (x + (t + h) * y) (w + t * z) ≤ g + p * (t * z / (x + t * z)) then 1 else if okp n t (h * 0.5) g p x z y a b c d w = 1 then okp n (t + h * 0.5) (h * 0.5) g p x z y a b c d w else 0) = 1
    split_ifs at H with A B
    --> A : sm (cub a b c d t h) (x + (t + h) * y) (w + t * z) ≤ g + p * (t * z / (x + t * z));  H : 1 = 1
    · have Z0 := z0.trans hz; have s0 := t0.trans l; have x0 := X0.trans hx; have := s0.trans u
      --> Z0 : 0 ≤ Z;  s0 : 0 ≤ s;  x0 : 0 ≤ x;  this : 0 ≤ t + h
      refine le_trans ?_ (A.trans ?_)
      --> ⊢ √(X + s * Z) * (a + b * s + c * s ^ 2 + d * s ^ 3) ≤ sm (cub a b c d t h) (x + (t + h) * y) (w + t * z)
      · grw [cuble l u]; unfold sm; split_ifs with e
        --> e : 0 < cub a b c d t h  ⊢ √(X + s * Z) * cub a b c d t h ≤ √(x + (t + h) * y) * cub a b c d t h
        · gcongr
        --> e : ¬0 < cub a b c d t h  ⊢ √(X + s * Z) * cub a b c d t h ≤ √(w + t * z) * cub a b c d t h
        · exact mul_le_mul_of_nonpos_right (by gcongr) (not_lt.1 e)
      --> ⊢ g + p * (t * z / (x + t * z)) ≤ g + p * (s * Z / (X + s * Z))
      · gcongr g + p * ?_
        --> ⊢ t * z / (x + t * z) ≤ s * Z / (X + s * Z)
        refine div_le_of_le_mul₀ (by positivity) (by positivity) ?_
        --> ⊢ t * z ≤ s * Z / (X + s * Z) * (x + t * z)
        rw [div_mul_eq_mul_div, le_div_iff₀ D]
        --> ⊢ t * z * (X + s * Z) ≤ s * Z * (x + t * z)
        have : t*z*X ≤ s*Z*x := by gcongr
        linarith
    --> A : ¬sm (cub a b c d t h) (x + (t + h) * y) (w + t * z) ≤ g + p * (t * z / (x + t * z))
    --> B : okp n t (h * 0.5) g p x z y a b c d w = 1
    --> H : okp n (t + h * 0.5) (h * 0.5) g p x z y a b c d w = 1
    · rcases le_total s (t + h*0.5) with e | e
      --> e : s ≤ t + h * 0.5
      · exact ih _ _ B t0 l e
      --> e : t + h * 0.5 ≤ s
      · exact ih _ _ H (by linarith) e (by linarith)
lemma ffd (r) : HasDerivAt ff (fd r) r := ((hasDerivAt_id r).mul ((spd3 0 _).comp r (hasDerivAt_pow 2 r))).congr_deriv (by simp [fd]; /-> ⊢ r * (3 * sp 0 2 (r ^ 2) * (2 * r)) = 2 * r ^ 2 * (3 * sp 0 2 (r ^ 2)) -/ ring)
lemma slos {i j : ℕ} {r s : ℝ} (hr : r ∈ Icc (rc i) (rc (i+1))) (hs : s ∈ Icc (rc j) (rc (j+1))) (l : r ≤ s) (ij : i ≤ j) (m : i+1 < j → rc (i+1) < rc j) :
    slo i j * (s - r) ≤ ff s - ff r := by
  unfold slo; split_ifs with h
  --> h : j ≤ i + 1  ⊢ min (cDm i - cDe i) (cDm j - cDe j) * (s - r) ≤ ff s - ff r
  · rcases l.eq_or_lt with rfl | l
    --> hs : r ∈ Icc (rc j) (rc (j + 1));  l : r ≤ r
    --> ⊢ min (cDm i - cDe i) (cDm j - cDe j) * (r - r) ≤ ff r - ff r
    · simp
    --> l : r < s
    obtain ⟨c, hc, e⟩ := exists_hasDerivAt_eq_slope ff fd l (fun r _ => (ffd r).continuousAt.continuousWithinAt) fun r _ => ffd r
    --> c : ℝ;  hc : c ∈ Ioo r s;  e : fd c = (ff s - ff r) / (s - r)
    rw [← le_div_iff₀ (sub_pos.2 l), ← e]
    --> ⊢ min (cDm i - cDe i) (cDm j - cDe j) ≤ fd c
    rcases le_or_gt c (rc (i+1)) with a | a
    --> a : c ≤ rc (i + 1)
    · exact min_le_of_left_le (bcD ⟨hr.1.trans hc.1.le, a⟩).lo
    --> a : rc (i + 1) < c
    obtain rfl | rfl : j = i ∨ j = i+1 := by omega
    --> ⊢ min (cDm j - cDe j) (cDm j - cDe j) ≤ fd c
    · linarith [hc.2, hs.2]
    --> ⊢ min (cDm i - cDe i) (cDm (i + 1) - cDe (i + 1)) ≤ fd c
    · exact min_le_of_right_le (bcD ⟨a.le, hc.2.le.trans hs.2⟩).lo
  --> h : ¬j ≤ i + 1  ⊢ sec i j * (s - r) ≤ ff s - ff r
  have m := sub_pos.2 (m (by omega))
  --> m : 0 < rc j - rc (i + 1)
  have p : 0 < cRm j - cRm i := by unfold cRm; /-> ⊢ 0 < (rc j + rc (j + 1)) / 2 - (rc i + rc (i + 1)) / 2 -/ linarith [hr.1, hr.2, hs.1, hs.2]
  have e := div_mul_cancel₀ (cFm j - cFm i) p.ne'
  --> e : (cFm j - cFm i) / (cRm j - cRm i) * (cRm j - cRm i) = cFm j - cFm i
  simp only [sec]; generalize (cFm j - cFm i) / (cRm j - cRm i) = q at *
  --> q : ℝ;  e : q * (cRm j - cRm i) = cFm j - cFm i
  --> ⊢ (q - (cRe i * (|cDm i - q| + cDe i) + cRe j * (|cDm j - q| + cDe j)) / (rc j - rc (i + 1))) * (s - r) ≤ ff s - ff r
  have k {i r} (h : r ∈ Icc (rc i) (rc (i+1))) : Bl (ff r - r * q) (cFm i - cRm i * q) (cRe i * (|cDm i - q| + cDe i)) := by
    rw [show cFm i = ff (cRm i) by rw [ff, sq]; /-> ⊢ cFm i = cRm i * sp 0 3 (cRm i * cRm i) -/ rfl]
    --> ⊢ Bl (ff r - r * q) (ff (cRm i) - cRm i * q) (cRe i * (|cDm i - q| + cDe i))
    exact (bcR h).mvt (fun y => (ffd y).fun_sub (hasDerivAt_mul_const q)) fun y b => by
      --> y : ℝ;  b : Bl y (cRm i) (cRe i)  ⊢ |fd y - q| ≤ |cDm i - q| + cDe i
      have l := b.lo; have u := b.hi; unfold cRm cRe at l u
      --> l : (rc i + rc (i + 1)) / 2 - (rc (i + 1) - rc i) / 2 ≤ y
      --> u : y ≤ (rc i + rc (i + 1)) / 2 + (rc (i + 1) - rc i) / 2
      simpa using ((bcD (i := i) (r := y) ⟨by linarith, by linarith⟩).sub (.c q)).ab
  have := mul_le_mul_of_nonneg_left (sub_le_sub hs.1 hr.2) (div_nonneg (add_nonneg (k hr).nn (k hs).nn) m.le)
  --> this : (cRe i * (|cDm i - q| + cDe i) + cRe j * (|cDm j - q| + cDe j)) / (rc j - rc (i + 1)) * (rc j - rc (i + 1)) ≤ (cRe i * (|cDm i - q| + cDe i) + cRe j * (|cDm j - q| + cDe j)) / (rc j - rc (i + 1)) * (s - r)
  rw [div_mul_cancel₀ _ m.ne'] at this
  --> this : cRe i * (|cDm i - q| + cDe i) + cRe j * (|cDm j - q| + cDe j) ≤ …
  linarith [(k hr).hi, (k hs).lo]
def Leg : ℕ → ℝ → ℝ | 0, _ => 1 | 1, c => c | 2, c => (3*c^2-1)/2 | _, c => (5*c^3-3*c)/2
lemma Legb (l) {c : ℝ} (h : |c| ≤ 1) : |Leg l c| ≤ 1 := by
  obtain ⟨a, b⟩ := abs_le.1 h
  --> a : -1 ≤ c;  b : c ≤ 1
  rcases l with _ | _ | _ | l <;> simp only [Leg, abs_le] <;> constructor <;> nlinarith [mul_nonneg (sub_nonneg.2 a) (sq_nonneg (c-1/2)), mul_nonneg (sub_nonneg.2 b) (sq_nonneg (c+1/2))]
def WW (r s c : ℝ) := ∑ l ∈ .range 4, ∑ k ∈ .range (Numerics.rank l), sp (20+4*k+l) 1 r * sp (20+4*k+l) 1 s * Leg l c
lemma splin {x m e q} (a : Bl x m e) (z : sl2 q m e = 0) : sp q 1 x = sp q 1 m - (x-m) * sl1 q m e := by
  have l := a.lo; have u := a.hi; have p := a.nn
  --> l : m - e ≤ x;  u : x ≤ m + e;  p : 0 ≤ e
  have := Bl.sum (s := .range (sz q)) (x := fun k => co q k * max (kn q k - x) 0^1)
    (m := fun k => co q k * max (kn q k - m) 0^1 - (x-m) * if m+e ≤ kn q k then co q k else 0)
    (e := fun k => e * if m+e ≤ kn q k then 0 else if m-e < kn q k then |co q k| else 0) fun k => by
      --> k : ℕ
      --> ⊢ Bl (co q k * max (kn q k - x) 0 ^ 1) (co q k * max (kn q k - m) 0 ^ 1 - (x - m) * if m + e ≤ kn q k then co q k else 0) (e * if m + e ≤ kn q k then 0 else if m - e < kn q k then |co q k| else 0)
      simp only [pow_one]; split_ifs
      --> h✝ : m + e ≤ kn q k
      --> ⊢ Bl (co q k * max (kn q k - x) 0) (co q k * max (kn q k - m) 0 - (x - m) * co q k) (e * 0)
      · rw [max_eq_left (by linarith), max_eq_left (by linarith)]; apply Bl.of <;> linarith
      --> h✝¹ : ¬m + e ≤ kn q k;  h✝ : m - e < kn q k
      --> ⊢ Bl (co q k * max (kn q k - x) 0) (co q k * max (kn q k - m) 0 - (x - m) * 0) (e * |co q k|)
      · simpa [me, mul_comm] using (Bl.c (co q k)).mul ((Bl.c (kn q k)).sub a).pos
      --> h✝¹ : ¬m + e ≤ kn q k;  h✝ : ¬m - e < kn q k
      --> ⊢ Bl (co q k * max (kn q k - x) 0) (co q k * max (kn q k - m) 0 - (x - m) * 0) (e * 0)
      · rw [max_eq_right (by linarith), max_eq_right (by linarith)]; simp [Bl.c]
  --> this : Bl (∑ k ∈ Finset.range (sz q), co q k * max (kn q k - x) 0 ^ 1) (∑ k ∈ Finset.range (sz q), (co q k * max (kn q k - m) 0 ^ 1 - (x - m) * if m + e ≤ kn q k then co q k else 0)) (∑ k ∈ Finset.range (sz q), e * if m + e ≤ kn q k then 0 else if m - e < kn q k then |co q k| else 0)
  rw [Finset.sum_sub_distrib, ← spe q 0, ← spe q 0, ← Finset.mul_sum, ← Finset.mul_sum] at this
  --> this : Bl (sp q (0 + 1) x) (sp q (0 + 1) m - (x - m) * ∑ i ∈ Finset.range (sz q), if m + e ≤ kn q i then co q i else 0) (e * ∑ i ∈ Finset.range (sz q), if m + e ≤ kn q i then 0 else if m - e < kn q i then |co q i| else 0)
  exact sub_eq_zero.1 (abs_nonpos_iff.1 (this.h.trans_eq z))
lemma Kb (F : Facts) {i j l r s} (hi : i < nc+1) (hj : j < nc+1) (hl : l < 4) (hr : r ∈ Icc (rc i) (rc (i+1))) (hs : s ∈ Icc (rc j) (rc (j+1))) :
    |∑ k ∈ .range (Numerics.rank l), sp (20+4*k+l) 1 r * sp (20+4*k+l) 1 s - Km i j l| ≤ Ke i j l := by
  obtain ⟨-, -, -, -, -, -, -, -, -, -, -, -, -, -, -, -, -, -, -, -, z, -⟩ := F
  --> z : ∀ i < nc + 1, ∀ l < 4, ∀ k < rank l, cW2 i l k = 0
  rw [Km, ← Finset.sum_sub_distrib, Finset.sum_congr rfl (g := fun k => (r-cRm i)*(s-cRm j)*(cW1 i l k * cW1 j l k) - ((r-cRm i)*(cW1 i l k * cWm j l k) + (s-cRm j)*(cWm i l k * cW1 j l k)))]
  --> ⊢ |∑ k ∈ Finset.range (rank l), ((r - cRm i) * (s - cRm j) * (cW1 i l k * cW1 j l k) - ((r - cRm i) * (cW1 i l k * cWm j l k) + (s - cRm j) * (cWm i l k * cW1 j l k)))| ≤ Ke i j l
  · simp only [Finset.sum_sub_distrib, Finset.sum_add_distrib, ← Finset.mul_sum, Ke]
    have := (bcR hr).nn
    --> this : 0 ≤ cRe i  ⊢ (long)
    refine (abs_sub _ _).trans ?_
    grw [abs_add_le]; simp only [abs_mul]; grw [(bcR hr).h, (bcR hs).h]; exact (add_comm _ _).le
  --> ⊢ ∀ x ∈ Finset.range (rank l), sp (20 + 4 * x + l) 1 r * sp (20 + 4 * x + l) 1 s - cWm i l x * cWm j l x = (r - cRm i) * (s - cRm j) * (cW1 i l x * cW1 j l x) - ((r - cRm i) * (cW1 i l x * cWm j l x) + (s - cRm j) * (cWm i l x * cW1 j l x))
  · intro k hk
    --> k : ℕ;  hk : k ∈ Finset.range (rank l)
    --> ⊢ sp (20 + 4 * k + l) 1 r * sp (20 + 4 * k + l) 1 s - cWm i l k * cWm j l k = (r - cRm i) * (s - cRm j) * (cW1 i l k * cW1 j l k) - ((r - cRm i) * (cW1 i l k * cWm j l k) + (s - cRm j) * (cWm i l k * cW1 j l k))
    rw [splin (bcR hr) (z i hi l hl k (Finset.mem_range.1 hk)), splin (bcR hs) (z j hj l hl k (Finset.mem_range.1 hk))]
    --> ⊢ (sp (20 + 4 * k + l) 1 (cRm i) - (r - cRm i) * sl1 (20 + 4 * k + l) (cRm i) (cRe i)) * (sp (20 + 4 * k + l) 1 (cRm j) - (s - cRm j) * sl1 (20 + 4 * k + l) (cRm j) (cRe j)) - cWm i l k * cWm j l k = …
    unfold cW1 cWm; /-> ⊢ … - sp (20 + 4 * k + l) 1 (cRm i) * sp (20 + 4 * k + l) 1 (cRm j) = (r - cRm i) * (s - cRm j) * (sl1 (20 + 4 * k + l) (cRm i) (cRe i) * sl1 (20 + 4 * k + l) (cRm j) (cRe j)) - ((r - cRm i) * (sl1 (20 + 4 * k + l) (cRm i) (cRe i) * sp (20 + 4 * k + l) 1 (cRm j)) + (s - cRm j) * (sp (20 + 4 * k + l) 1 (cRm i) * sl1 (20 + 4 * k + l) (cRm j) (cRe j))) -/ ring
lemma pairs (F : Facts) {r s c d : ℝ} (r0 : 0 < r) (s0 : 0 < s) (hc : |c| ≤ 1) (d0 : 0 < d) (ed : d^2 = (s-r)^2 + (1-c)*(2*r*s)) :
    d * (WW r s c - par 2) ≤ sp 1 3 (r^2) + sp 1 3 (s^2) + 0.000002 + ((ff s - ff r)*(s-r) + (1-c)*(2*r*s)*((sp 0 3 (r^2) + sp 0 3 (s^2))/2))/d^2 := by
  wlog rs : r ≤ s generalizing r s
  --> this : ∀ {r s : ℝ}, 0 < r → 0 < s → d ^ 2 = (s - r) ^ 2 + (1 - c) * (2 * r * s) → r ≤ s → d * (WW r s c - par 2) ≤ sp 1 3 (r ^ 2) + sp 1 3 (s ^ 2) + 2e-6 + ((ff s - ff r) * (s - r) + (1 - c) * (2 * r * s) * ((sp 0 3 (r ^ 2) + sp 0 3 (s ^ 2)) / 2)) / d ^ 2
  --> rs : ¬r ≤ s
  · have := this s0 r0 (by linarith) (by linarith)
    --> this : d * (WW s r c - par 2) ≤ sp 1 3 (s ^ 2) + sp 1 3 (r ^ 2) + 2e-6 + ((ff r - ff s) * (r - s) + (1 - c) * (2 * s * r) * ((sp 0 3 (s ^ 2) + sp 0 3 (r ^ 2)) / 2)) / d ^ 2
    rw [show WW r s c = WW s r c by simp only [WW, mul_comm (sp _ 1 r)]]; /-> ⊢ d * (WW s r c - par 2) ≤ … -/ exact this.trans_eq (by ring)
  --> rs : r ≤ s
  obtain ⟨z1, -, -, z2, -, ⟨-, -, p2⟩, -, ⟨c0, cR, cm⟩, -, -, -, -, -, -, -, ho, hp, -⟩ := id F
  --> z1 : ∀ q < 2, ∀ k < sz q, kn q k ≤ 2.640625 ^ 2
  --> z2 : ∀ l < 4, ∀ q < rank l, ∀ k < sz (20 + 4 * q + l), kn (20 + 4 * q + l) k ≤ 2.640625
  --> p2 : 0 ≤ par 2;  c0 : rc 0 = 0;  cR : rc (nc + 1) = 2.640625;  cm : ∀ i < nc + 1, rc i < rc (i + 1)
  --> ho : ∀ i < nc + 1, 0 < cG3m i - cG3e i + 1e-6 ∧ |cFm i| + cFe i ≤ (cG3m i - cG3e i + 1e-6) * (2.640625 - rc (i + 1))
  --> hp : ∀ j < nc + 1, ∀ i < j + 1, pairok i j = 1
  obtain ⟨c1, c2⟩ := abs_le.1 hc
  --> c1 : -1 ≤ c;  c2 : c ≤ 1
  have t0 := sub_nonneg.2 c2
  --> t0 : 0 ≤ 1 - c
  rcases lt_or_ge 2.640625 s with sR | sR
  --> sR : 2.640625 < s
  · have W : WW r s c = 0 := Finset.sum_eq_zero fun l hl => Finset.sum_eq_zero fun k hk => by simp [spz (z2 l (Finset.mem_range.1 hl) k (Finset.mem_range.1 hk)) sR.le]
    have z {s : ℝ} (h : 2.640625 < s) q hq := spz (z1 q hq) (x := s^2) (by gcongr) 3
    --> z : ∀ {s : ℝ}, 2.640625 < s → ∀ q < 2, sp q 3 (s ^ 2) = 0
    rw [W, ff, z sR 0 two_pos, z sR 1 one_lt_two]
    --> ⊢ d * (0 - par 2) ≤ sp 1 3 (r ^ 2) + 0 + 2e-6 + ((s * 0 - ff r) * (s - r) + (1 - c) * (2 * r * s) * ((sp 0 3 (r ^ 2) + 0) / 2)) / d ^ 2
    refine le_trans (b := 0) (by nlinarith only [d0, p2]) ?_
    --> ⊢ 0 ≤ sp 1 3 (r ^ 2) + 0 + 2e-6 + ((s * 0 - ff r) * (s - r) + (1 - c) * (2 * r * s) * ((sp 0 3 (r ^ 2) + 0) / 2)) / d ^ 2
    rcases lt_or_ge 2.640625 r with rR | rR
    --> rR : 2.640625 < r
    · rw [ff, z rR 0 two_pos, z rR 1 one_lt_two]; /-> ⊢ 0 ≤ 0 + 0 + 2e-6 + ((s * 0 - r * 0) * (s - r) + (1 - c) * (2 * r * s) * ((0 + 0) / 2)) / d ^ 2 -/ norm_num
    --> rR : r ≤ 2.640625
    obtain ⟨i, hi, hr⟩ := cell nc (c0.trans_le r0.le) (rR.trans cR.ge)
    --> i : ℕ;  hi : i < nc + 1;  hr : r ∈ Icc (rc i) (rc (i + 1))
    obtain ⟨a, b⟩ := ho i hi
    --> a : 0 < cG3m i - cG3e i + 1e-6
    --> b : |cFm i| + cFe i ≤ (cG3m i - cG3e i + 1e-6) * (2.640625 - rc (i + 1))
    have d1 : s - r ≤ d := le_of_sq_le_sq (by rw [ed]; exact le_add_of_nonneg_right (by positivity)) d0.le
    have d2 : |r - s*c| ≤ d := abs_le_of_sq_le_sq (by linarith only [ed, mul_nonneg (sq_nonneg s) (mul_nonneg t0 (sub_nonneg.2 c1))]) d0.le
    have f := ((bcF hr).ab.trans b).trans (mul_le_mul_of_nonneg_left (show _ ≤ d by linarith only [d1, sR, hr.2]) a.le)
    --> f : |ff r| ≤ (cG3m i - cG3e i + 1e-6) * d
    have g := neg_le_of_abs_le ((abs_mul _ _).trans_le (mul_le_mul f d2 (abs_nonneg _) (by positivity)))
    --> g : -((cG3m i - cG3e i + 1e-6) * d * d) ≤ ff r * (r - s * c)
    rw [← neg_le_iff_add_nonneg', le_div_iff₀ (by positivity)]
    --> ⊢ -(sp 1 3 (r ^ 2) + 0 + 2e-6) * d ^ 2 ≤ (s * 0 - ff r) * (s - r) + …
    unfold ff at *
    --> f : |r * sp 0 3 (r ^ 2)| ≤ (cG3m i - cG3e i + 1e-6) * d
    --> g : -((cG3m i - cG3e i + 1e-6) * d * d) ≤ r * sp 0 3 (r ^ 2) * (r - s * c)
    --> ⊢ … ≤ (s * 0 - r * sp 0 3 (r ^ 2)) * (s - r) + …
    linarith only [g, sq_nonneg d, mul_le_mul_of_nonneg_right (bcG3 hr).lo (sq_nonneg d)]
  --> sR : s ≤ 2.640625
  obtain ⟨j, hj, hs⟩ := cell nc (c0.trans_le s0.le) (sR.trans cR.ge)
  --> j : ℕ;  hj : j < nc + 1;  hs : s ∈ Icc (rc j) (rc (j + 1))
  obtain ⟨i, hi, hr⟩ := cell j (c0.trans_le r0.le) (rs.trans hs.2)
  --> i : ℕ;  hi : i < j + 1;  hr : r ∈ Icc (rc i) (rc (i + 1))
  have mono : StrictMonoOn rc (Iic (nc+1)) := strictMonoOn_Iic_of_lt_succ cm
  have nn i (h : i ≤ nc+1) : 0 ≤ rc i := c0.ge.trans (mono.monotoneOn (Nat.zero_le _) h (Nat.zero_le _))
  have i0 := nn i (by omega); have j0 := nn j hj.le
  --> i0 : 0 ≤ rc i;  j0 : 0 ≤ rc j
  have S := slos hr hs rs (by omega) (mono (show i+1 ≤ nc+1 by omega) hj.le)
  --> S : slo i j * (s - r) ≤ ff s - ff r
  have H := hp j hj i hi
  --> H : pairok i j = 1
  have ⟨r1, r2⟩ := hr; have ⟨s1, s2⟩ := hs
  --> r1 : rc i ≤ r;  r2 : r ≤ rc (i + 1);  s1 : rc j ≤ s;  s2 : s ≤ rc (j + 1)
  have sr := sub_nonneg.2 rs; have := r0.le.trans r2
  --> sr : 0 ≤ s - r;  this : 0 ≤ rc (i + 1)
  have A := okps (s := 1-c) (X := (s-r)^2) (Z := 2*r*s) (pow_le_pow_left₀ (le_max_right _ _) (max_le (sub_le_sub s1 r2) sr) 2) (sub_nonneg.2 (min_le_right _ _)) (sq_nonneg _) (by gcongr) (by positivity) (by gcongr) (by gcongr) (by rw [← ed]; positivity) _ _ _ H le_rfl t0 (by linarith only [c1])
  rw [← ed, Real.sqrt_sq d0.le] at A
  refine le_trans (mul_le_mul_of_nonneg_left ?_ d0.le) (A.trans ?_)
  --> ⊢ WW r s c - par 2 ≤ Km i j 0 + Km i j 1 + Km i j 2 + Km i j 3 + ∑ l ∈ Finset.range 4, Ke i j l - par 2 + (-Km i j 1 - 3 * Km i j 2 - 6 * Km i j 3) * (1 - c) + (1.5 * Km i j 2 + 7.5 * Km i j 3) * (1 - c) ^ 2 + -2.5 * Km i j 3 * (1 - c) ^ 3
  · have B : Bl (WW r s c) (∑ l ∈ .range 4, Km i j l * Leg l c) (∑ l ∈ .range 4, Ke i j l) := ⟨by
      --> ⊢ |WW r s c - ∑ l ∈ Finset.range 4, Km i j l * Leg l c| ≤ ∑ l ∈ Finset.range 4, Ke i j l
      rw [WW, ← Finset.sum_sub_distrib]; refine (Finset.abs_sum_le_sum_abs _ _).trans (Finset.sum_le_sum fun l hl => ?_)
      --> l : ℕ;  hl : l ∈ Finset.range 4
      --> ⊢ |∑ k ∈ Finset.range (rank l), sp (20 + 4 * k + l) 1 r * sp (20 + 4 * k + l) 1 s * Leg l c - Km i j l * Leg l c| ≤ Ke i j l
      rw [← Finset.sum_mul, ← sub_mul, abs_mul]
      --> ⊢ |∑ i ∈ Finset.range (rank l), sp (20 + 4 * i + l) 1 r * sp (20 + 4 * i + l) 1 s - Km i j l| * |Leg l c| ≤ Ke i j l
      exact (mul_le_of_le_one_right (abs_nonneg _) (Legb l hc)).trans (Kb F (by omega) hj (Finset.mem_range.1 hl) hr hs)⟩
    have B := B.hi
    --> B : WW r s c ≤ ∑ l ∈ Finset.range 4, Km i j l * Leg l c + ∑ l ∈ Finset.range 4, Ke i j l
    simp only [Finset.sum_range_succ, Finset.sum_range_zero, Leg] at B ⊢; /-> B : WW r s c ≤ 0 + Km i j 0 * 1 + Km i j 1 * c + Km i j 2 * ((3 * c ^ 2 - 1) / 2) + Km i j 3 * ((5 * c ^ 3 - 3 * c) / 2) + (0 + Ke i j 0 + Ke i j 1 + Ke i j 2 + Ke i j 3)  ⊢ WW r s c - par 2 ≤ … + (0 + Ke i j 0 + Ke i j 1 + Ke i j 2 + Ke i j 3) - par 2 + … + … + -2.5 * Km i j 3 * (1 - c) ^ 3 -/ linarith only [B]
  --> ⊢ cG3m i - cG3e i + (cG3m j - cG3e j) + 2e-6 + min (slo i j) ((cP3m i - cP3e i + (cP3m j - cP3e j)) / 2) + ((cP3m i - cP3e i + (cP3m j - cP3e j)) / 2 - min (slo i j) ((cP3m i - cP3e i + (cP3m j - cP3e j)) / 2)) * ((1 - c) * (2 * r * s) / d ^ 2) ≤ …
  set p := (cP3m i - cP3e i + (cP3m j - cP3e j))/2 with ep
  --> ⊢ … + min (slo i j) p + (p - min (slo i j) p) * ((1 - c) * (2 * r * s) / d ^ 2) ≤ …
  have q1 := (mul_le_mul_of_nonneg_right (min_le_left _ p) sr).trans S
  --> q1 : min (slo i j) p * (s - r) ≤ ff s - ff r
  generalize min (slo i j) p = q at *
  --> q : ℝ;  A : … ≤ … + q + (p - q) * ((1 - c) * (2 * r * s) / d ^ 2);  q1 : q * (s - r) ≤ ff s - ff r
  --> ⊢ … + q + (p - q) * ((1 - c) * (2 * r * s) / d ^ 2) ≤ …
  have pp : p ≤ (sp 0 3 (r^2) + sp 0 3 (s^2))/2 := by linarith only [ep, (bcP3 hr).lo, (bcP3 hs).lo]
  grw [← q1, ← pp, ← (bcG3 hr).lo, ← (bcG3 hs).lo]
  --> ⊢ … ≤ cG3m i - cG3e i + (cG3m j - cG3e j) + 2e-6 + (q * (s - r) * (s - r) + (1 - c) * (2 * r * s) * p) / d ^ 2
  apply le_of_eq; rw [add_assoc _ q]; congr 1; field_simp; /-> ⊢ q * d ^ 2 + (p - q) * (1 - c) * 2 * r * s = q * (s - r) ^ 2 + p * (1 - c) * 2 * r * s -/ linear_combination q * ed
lemma featpos {ι : Type} [Fintype ι] (w : Fin 34 → ℝ) (f : Fin 34 → ι → ℝ) (K : Fin 34 → Fin 34 → ℝ) (c : ℝ) (c0 : 0 ≤ c) (h : ∀ i j, K i j = c * ∑ a, f i a * f j a) : 0 ≤ ∑ i, ∑ j, w i * w j * K i j := by
  refine (show 0 ≤ ∑ a, c * (∑ i, w i * f i a)^2 by positivity).trans_eq ?_
  --> ⊢ ∑ a, c * (∑ i, w i * f i a) ^ 2 = ∑ i, ∑ j, w i * w j * K i j
  simp only [h, sq, Finset.sum_mul, Finset.mul_sum]
  --> ⊢ ∑ x, ∑ x_1, ∑ i, c * (w i * f i x * (w x_1 * f x_1 x)) = ∑ x, ∑ x_1, ∑ i, w x * w x_1 * (c * (f x i * f x_1 i))
  rw [Finset.sum_comm]; refine Fintype.sum_congr _ _ fun i => ?_
  --> i : Fin 34
  --> ⊢ ∑ x, ∑ i_1, c * (w i_1 * f i_1 x * (w i * f i x)) = ∑ x, ∑ i_1, w i * w x * (c * (f i i_1 * f x i_1))
  rw [Finset.sum_comm]; /-> ⊢ ∑ y, ∑ x, c * (w y * f y x * (w i * f i x)) = ∑ x, ∑ i_1, w i * w x * (c * (f i i_1 * f x i_1)) -/ exact Fintype.sum_congr _ _ fun j => Fintype.sum_congr _ _ fun a => by ring
lemma inn3 (x y : Space) : inner ℝ x y = x 0 * y 0 + x 1 * y 1 + x 2 * y 2 := by simp [PiLp.inner_apply, Fin.sum_univ_three, mul_comm]
lemma legpos {l} (hl : l < 4) (w : Fin 34 → ℝ) (n : Fin 34 → Sp) (a : ℝ) (h : l = 0 ∨ a = 0) :
    2 * ∑ i, w i * (a - 0.5 * w i) - a^2 + ∑ i, w i * w i * Leg l 1 ≤ ∑ i, ∑ j, w i * w j * Leg l (inner ℝ (n i).1 (n j).1) := by
  have : Leg l 1 = 1 := by interval_cases l <;> norm_num [Leg]
  trans 2 * (∑ i, w i) * a - a^2
  --> ⊢ 2 * ∑ i, w i * (a - 0.5 * w i) - a ^ 2 + ∑ i, w i * w i * Leg l 1 ≤ (2 * ∑ i, w i) * a - a ^ 2
  · simp only [this, mul_one, mul_sub, mul_left_comm _ (0.5:ℝ), Finset.sum_sub_distrib, ← Finset.sum_mul, ← Finset.mul_sum]; /-> ⊢ 2 * ((∑ i, w i) * a) - 0.5 * (2 * ∑ i, w i * w i) - a ^ 2 + ∑ x, w x * w x ≤ (2 * ∑ i, w i) * a - a ^ 2 -/ linarith
  --> ⊢ (2 * ∑ i, w i) * a - a ^ 2 ≤ ∑ i, ∑ j, w i * w j * Leg l (inner ℝ ↑(n i) ↑(n j))
  by_cases z : l = 0
  --> z : l = 0
  · simp only [z, Leg, mul_one, ← Finset.mul_sum, ← Finset.sum_mul]; /-> ⊢ (2 * ∑ i, w i) * a - a ^ 2 ≤ (∑ i, w i) * ∑ i, w i -/ nlinarith [sq_nonneg (∑ i, w i - a)]
  --> z : ¬l = 0
  rw [h.resolve_left z]; refine le_trans (b := 0) (by simp) ?_
  --> ⊢ 0 ≤ ∑ i, ∑ j, w i * w j * Leg l (inner ℝ ↑(n i) ↑(n j))
  let δ (a b : Fin 3) : ℝ := if a = b then 1 else 0
  obtain rfl | rfl | rfl : l = 1 ∨ l = 2 ∨ l = 3 := by omega
  --> ⊢ 0 ≤ ∑ i, ∑ j, w i * w j * Leg 1 (inner ℝ ↑(n i) ↑(n j))
  · exact featpos w (fun i a => (n i).1 a) _ 1 (by norm_num) fun i j => by simp [Leg, inn3, Fin.sum_univ_three]
  --> ⊢ 0 ≤ ∑ i, ∑ j, w i * w j * Leg 2 (inner ℝ ↑(n i) ↑(n j))
  · refine featpos w (fun i (a : Fin 3 × Fin 3) => (n i).1 a.1 * (n i).1 a.2 - δ a.1 a.2/3) _ (3/2) (by norm_num) fun i j => ?_
    --> i j : Fin 34
    --> ⊢ Leg 2 (inner ℝ ↑(n i) ↑(n j)) = 3 / 2 * ∑ a, ((↑(n i)).ofLp a.1 * (↑(n i)).ofLp a.2 - δ a.1 a.2 / 3) * ((↑(n j)).ofLp a.1 * (↑(n j)).ofLp a.2 - δ a.1 a.2 / 3)
    simp [Leg, inn3, Fintype.sum_prod_type, Fin.sum_univ_three, δ]; linear_combination (nsq1 (n i) + nsq1 (n j))/2
  --> ⊢ 0 ≤ ∑ i, ∑ j, w i * w j * Leg 3 (inner ℝ ↑(n i) ↑(n j))
  · refine featpos w (fun i (a : Fin 3 × Fin 3 × Fin 3) => (n i).1 a.1 * (n i).1 a.2.1 * (n i).1 a.2.2 - (δ a.1 a.2.1 * (n i).1 a.2.2 + δ a.1 a.2.2 * (n i).1 a.2.1 + δ a.2.1 a.2.2 * (n i).1 a.1)/5) _ (5/2) (by norm_num) fun i j => ?_
    --> i j : Fin 34
    --> ⊢ Leg 3 (inner ℝ ↑(n i) ↑(n j)) = 5 / 2 * ∑ a, ((↑(n i)).ofLp a.1 * (↑(n i)).ofLp a.2.1 * (↑(n i)).ofLp a.2.2 - (δ a.1 a.2.1 * (↑(n i)).ofLp a.2.2 + δ a.1 a.2.2 * (↑(n i)).ofLp a.2.1 + δ a.2.1 a.2.2 * (↑(n i)).ofLp a.1) / 5) * ((↑(n j)).ofLp a.1 * (↑(n j)).ofLp a.2.1 * (↑(n j)).ofLp a.2.2 - (δ a.1 a.2.1 * (↑(n j)).ofLp a.2.2 + δ a.1 a.2.2 * (↑(n j)).ofLp a.2.1 + δ a.2.1 a.2.2 * (↑(n j)).ofLp a.1) / 5)
    simp [Leg, inn3, Fintype.sum_prod_type, Fin.sum_univ_three, δ]
    linear_combination (3/2 * ((n i).1 0 * (n j).1 0 + (n i).1 1 * (n j).1 1 + (n i).1 2 * (n j).1 2)) * (nsq1 (n i) + nsq1 (n j))
lemma pairv (F : Facts) {r s : ℝ} (r0 : 0 < r) (s0 : 0 < s) (n m : Sp) (ne : r • n.1 ≠ s • m.1) :
    WW r s (inner ℝ n.1 m.1) - par 2 ≤ kern (sp 0 3) (sp 1 3) (r • n.1) (s • m.1) := by
  have d0 := norm_sub_pos_iff.2 ne
  --> d0 : 0 < ‖r • ↑n - s • ↑m‖
  refine le_of_mul_le_mul_left ((pairs F r0 s0 (by simpa using abs_real_inner_le_norm n.1 m.1) d0 ?_).trans_eq ?_) d0
  --> ⊢ ‖r • ↑n - s • ↑m‖ ^ 2 = (s - r) ^ 2 + (1 - inner ℝ ↑n ↑m) * (2 * r * s)
  · rw [norm_sub_sq_real, nrm r0, nrm s0, real_inner_smul_left, inner_smul_right]; /-> ⊢ r ^ 2 - 2 * (r * (s * inner ℝ ↑n ↑m)) + s ^ 2 = (s - r) ^ 2 + (1 - inner ℝ ↑n ↑m) * (2 * r * s) -/ ring
  --> ⊢ sp 1 3 (r ^ 2) + sp 1 3 (s ^ 2) + 2e-6 + ((ff s - ff r) * (s - r) + (1 - inner ℝ ↑n ↑m) * (2 * r * s) * ((sp 0 3 (r ^ 2) + sp 0 3 (s ^ 2)) / 2)) / ‖r • ↑n - s • ↑m‖ ^ 2 = ‖r • ↑n - s • ↑m‖ * …
  simp only [kern, dc, FF, ff, nrm r0, nrm s0, inner_sub_left, inner_sub_right, real_inner_smul_left, inner_smul_right, real_inner_self_eq_norm_sq, norm_eq_of_mem_sphere, real_inner_comm n.1 m.1]
  --> ⊢ … + ((s * sp 0 3 (s ^ 2) - r * sp 0 3 (r ^ 2)) * (s - r) + …) / ‖r • ↑n - s • ↑m‖ ^ 2 = ‖r • ↑n - s • ↑m‖ * ((sp 1 3 (r ^ 2) + sp 1 3 (s ^ 2) + 2e-6) * ‖r • ↑n - s • ↑m‖⁻¹ + -(-sp 0 3 (r ^ 2) * (r * (r * 1 ^ 2 - s * inner ℝ ↑n ↑m)) - -sp 0 3 (s ^ 2) * (s * (r * inner ℝ ↑n ↑m - s * 1 ^ 2))) * ‖r • ↑n - s • ↑m‖⁻¹ ^ 3)
  field_simp; /-> ⊢ … * ‖r • ↑n - s • ↑m‖ ^ 2 + ((s * sp 0 3 (s ^ 2) - r * sp 0 3 (r ^ 2)) * (s - r) + r * s * (1 - inner ℝ ↑n ↑m) * (sp 0 3 (r ^ 2) + sp 0 3 (s ^ 2))) = (sp 1 3 (r ^ 2) + sp 1 3 (s ^ 2) + 2e-6) * ‖r • ↑n - s • ↑m‖ ^ 2 + -(-(r * sp 0 3 (r ^ 2) * (r - s * inner ℝ ↑n ↑m)) - -(s * sp 0 3 (s ^ 2) * (r * inner ℝ ↑n ↑m - s))) -/ ring
lemma pairsum (F : Facts) {r : Fin 34 → ℝ} (r0 : ∀ i, 0 < r i) (n : Fin 34 → Sp) (ne : ∀ i j, i ≠ j → r i • (n i).1 ≠ r j • (n j).1) :
    2 * ∑ i, mf (r i) - (∑ l ∈ .range 4, ∑ k ∈ .range (Numerics.rank l), lam l k^2) - 1156 * par 2 ≤ ∑ i, ∑ j, kern (sp 0 3) (sp 1 3) (r i • (n i).1) (r j • (n j).1) := by
  have ⟨_, _, _, _, hl, ⟨_, _, p2⟩, _⟩ := F
  --> left✝⁵ : ∀ q < 2, ∀ k < sz q, kn q k ≤ 2.640625 ^ 2;  left✝⁴ : ∀ k < sz 2, kn 2 k ≤ 2.640625
  --> left✝³ : ∀ q < no, ∀ k < sz (3 + q), kn (3 + q) k ≤ 2.640625
  --> left✝² : ∀ l < 4, ∀ q < rank l, ∀ k < sz (20 + 4 * q + l), kn (20 + 4 * q + l) k ≤ 2.640625
  --> hl : ∀ l < 4, ∀ k < rank l, l = 0 ∨ lam l k = 0;  left✝¹ : 0 ≤ par 0;  left✝ : 0 ≤ par 1
  --> p2 : 0 ≤ par 2
  have a i j : WW (r i) (r j) (inner ℝ (n i).1 (n j).1) ≤ kern (sp 0 3) (sp 1 3) (r i • (n i).1) (r j • (n j).1) + par 2 + if i = j then WW (r i) (r i) 1 else 0 := by
    split_ifs with h
    --> h : i = j  ⊢ … ≤ … + WW (r i) (r i) 1
    · simp [h, kern, dc, p2]
    --> h : ¬i = j
    --> ⊢ WW (r i) (r j) (inner ℝ ↑(n i) ↑(n j)) ≤ kern (sp 0 3) (sp 1 3) (r i • ↑(n i)) (r j • ↑(n j)) + par 2 + 0
    · linarith only [pairv F (r0 i) (r0 j) _ _ (ne i j h)]
  have A := Finset.sum_le_sum (s := .univ) fun i _ => Finset.sum_le_sum (s := .univ) fun j _ => a i j
  --> A : ∑ i, ∑ i_1, WW (r i) (r i_1) (inner ℝ ↑(n i) ↑(n i_1)) ≤ ∑ i, ∑ i_1, (kern (sp 0 3) (sp 1 3) (r i • ↑(n i)) (r i_1 • ↑(n i_1)) + par 2 + if i = i_1 then WW (r i) (r i) 1 else 0)
  have B := Finset.sum_le_sum fun l h => Finset.sum_le_sum fun k hk => legpos (Finset.mem_range.1 h) (fun i => sp (20+4*k+l) 1 (r i)) n _ (hl l (Finset.mem_range.1 h) k (Finset.mem_range.1 hk))
  --> B : ∑ i ∈ Finset.range 4, ∑ i_1 ∈ Finset.range (rank i), (2 * ∑ i_2, sp (20 + 4 * i_1 + i) 1 (r i_2) * (lam i i_1 - 0.5 * sp (20 + 4 * i_1 + i) 1 (r i_2)) - lam i i_1 ^ 2 + ∑ i_2, sp (20 + 4 * i_1 + i) 1 (r i_2) * sp (20 + 4 * i_1 + i) 1 (r i_2) * Leg i 1) ≤ ∑ i ∈ Finset.range 4, ∑ i_1 ∈ Finset.range (rank i), ∑ i_2, ∑ j, sp (20 + 4 * i_1 + i) 1 (r i_2) * sp (20 + 4 * i_1 + i) 1 (r j) * Leg i (inner ℝ ↑(n i_2) ↑(n j))
  have c (m) (f : Fin 34 → ℕ → ℝ) : ∑ i, ∑ k ∈ .range m, f i k = ∑ k ∈ .range m, ∑ i, f i k := Finset.sum_comm
  simp only [Finset.sum_add_distrib, Finset.sum_sub_distrib, Finset.sum_ite_eq, Finset.mem_univ, if_true, Finset.sum_const, Finset.card_fin, nsmul_eq_mul, ← Finset.mul_sum] at A B
  --> A : … ≤ ∑ x, ∑ x_1, kern (sp 0 3) (sp 1 3) (r x • ↑(n x)) (r x_1 • ↑(n x_1)) + ↑34 * (↑34 * par 2) + ∑ x, WW (r x) (r x) 1
  --> B : 2 * ∑ i ∈ Finset.range 4, ∑ i_1 ∈ Finset.range (rank i), … - ∑ x ∈ Finset.range 4, ∑ x_1 ∈ Finset.range (rank x), lam x x_1 ^ 2 + ∑ x ∈ Finset.range 4, ∑ x_1 ∈ Finset.range (rank x), ∑ i, sp (20 + 4 * x_1 + x) 1 (r i) * sp (20 + 4 * x_1 + x) 1 (r i) * Leg x 1 ≤ …
  simp only [WW, mf, c] at A ⊢
  --> A : ∑ x ∈ Finset.range 4, ∑ k ∈ Finset.range (rank x), ∑ i, ∑ i_1, sp (20 + 4 * k + x) 1 (r i) * sp (20 + 4 * k + x) 1 (r i_1) * Leg x (inner ℝ ↑(n i) ↑(n i_1)) ≤ … + ∑ x ∈ Finset.range 4, ∑ k ∈ Finset.range (rank x), ∑ i, sp (20 + 4 * k + x) 1 (r i) * sp (20 + 4 * k + x) 1 (r i) * Leg x 1
  --> ⊢ 2 * ∑ x ∈ Finset.range 4, ∑ k ∈ Finset.range (rank x), ∑ i, sp (20 + 4 * k + x) 1 (r i) * (lam x k - 0.5 * sp (20 + 4 * k + x) 1 (r i)) - … - 1156 * par 2 ≤ …
  push_cast at A; /-> A : … ≤ … + 34 * (34 * par 2) + … -/ linarith only [A, B]
lemma ext1s {i r d t m e D} (hr : r ∈ Icc (rc i) (rc (i+1))) (r0 : 0 ≤ rc i) (r1 : rc (i+1) < d) (b : Bl t m e) (td : t ≤ d)
    (eD : D = √((d-r)^2 + 2*r*(d-t))) : ext1 i d m e ≤ (ff r * (t - r) * (1/D * (1/D)) - sp 1 3 (r^2)) * (1/D) := by
  refine ((((bcF hr).mul (b.sub (bcR hr))).mul (.mul (.icc ?u) (.icc ?u))).sub (bcG3 hr) |>.mul (.icc ?u)).lo
  --> ⊢ 1 / D ∈ Icc (1 / √((d - rc i) ^ 2 + 2 * rc (i + 1) * max (d - m + e) 0)) (1 / √((d - rc (i + 1)) ^ 2 + 2 * rc i * max (d - m - e) 0))
  have ⟨a, c⟩ := hr
  --> a : rc i ≤ r;  c : r ≤ rc (i + 1)
  have := sub_pos.2 r1; have := sub_pos.2 (c.trans_lt r1); have p := r0.trans a; have := p.trans c; have t0 := sub_nonneg.2 td
  --> this✝¹ : 0 < d - rc (i + 1);  this✝ : 0 < d - r;  p : 0 ≤ r;  this : 0 ≤ rc (i + 1);  t0 : 0 ≤ d - t
  rw [eD]; constructor <;> gcongr
  --> ⊢ d - t ≤ max (d - m + e) 0
  · exact le_max_of_le_left (by linarith [b.lo])
  --> ⊢ max (d - m - e) 0 ≤ d - t
  · exact max_le (by linarith [b.hi]) t0
lemma okes {i : ℕ} (n : Sp) {T : Prop} (H : ∀ x y z a b c, Bl (n.1 0) x a → Bl (n.1 1) y b → Bl (n.1 2) z c →
    cEm i + cEe i - par 1 ≤ ∑ k ∈ .range 10, nuc k 3 * ext1 i (ell k) ((nuc k 0 * x + nuc k 1 * y + nuc k 2 * z) * 0.001) ((|nuc k 0| * a + |nuc k 1| * b + |nuc k 2| * c) * 0.001) → T) (m : ℕ) :
    ∀ x y z a b c, oke m i x y z a b c = 1 → Bl (n.1 0) x a → Bl (n.1 1) y b → Bl (n.1 2) z c → T := by
  have s {u x a} (h : Bl u x a) : Bl u (x - a/2) (a/2) ∨ Bl u (x + a/2) (a/2) :=
    (le_total u x).imp (fun _ => .of (by linarith [h.lo]) (by linarith)) fun _ => .of (by linarith) (by linarith [h.hi])
  induction m with
  --> ⊢ ∀ (x y z a b c : ℝ), oke 0 i x y z a b c = 1 → …
  | zero => intro x y z a b c h; rw [oke] at h; /-> x y z a b c : ℝ -/ simp at h
  | succ m ih =>
    --> ih : ∀ (x y z a b c : ℝ), oke m i x y z a b c = 1 → Bl ((↑n).ofLp 0) x a → Bl ((↑n).ofLp 1) y b → Bl ((↑n).ofLp 2) z c → T
    --> ⊢ ∀ (x y z a b c : ℝ), oke (m + 1) i x y z a b c = 1 → …
    intro x y z a b c h X Y Z
    --> x y z a b c : ℝ;  h : oke (m + 1) i x y z a b c = 1;  X : Bl ((↑n).ofLp 0) x a
    --> Y : Bl ((↑n).ofLp 1) y b;  Z : Bl ((↑n).ofLp 2) z c
    rw [oke, if_neg m.succ_ne_zero, Nat.add_sub_cancel] at h
    split_ifs at h with A _ B _ B B
    --> A : me x a x a + me y b y b + me z c z c < |1 - (x * x + y * y + z * z)| ∨ cEm i + cEe i - par 1 ≤ ∑ k ∈ Finset.range 10, nuc k 3 * ext1 i (ell k) ((nuc k 0 * x + nuc k 1 * y + nuc k 2 * z) * 1e-3) ((|nuc k 0| * a + |nuc k 1| * b + |nuc k 2| * c) * 1e-3)
    --> h : 1 = 1
    · refine H _ _ _ _ _ _ X Y Z (A.resolve_left (not_lt.2 ?_))
      --> ⊢ |1 - (x * x + y * y + z * z)| ≤ me x a x a + me y b y b + me z c z c
      simpa only [← sq, nsq1] using (((X.mul X).add (Y.mul Y)).add (Z.mul Z)).h
    --> A : ¬(me x a x a + me y b y b + me z c z c < |1 - (x * x + y * y + z * z)| ∨ cEm i + cEe i - par 1 ≤ ∑ k ∈ Finset.range 10, nuc k 3 * ext1 i (ell k) ((nuc k 0 * x + nuc k 1 * y + nuc k 2 * z) * 1e-3) ((|nuc k 0| * a + |nuc k 1| * b + |nuc k 2| * c) * 1e-3))
    --> _ : 4 * a < c;  B : oke m i x y (z - c / 2) a b (c / 2) = 1
    --> h : oke m i x y (z + c / 2) a b (c / 2) = 1
    · exact (s Z).elim (ih _ _ _ _ _ _ B X Y) (ih _ _ _ _ _ _ h X Y)
    --> A : ¬(me x a x a + me y b y b + me z c z c < |1 - (x * x + y * y + z * z)| ∨ cEm i + cEe i - par 1 ≤ ∑ k ∈ Finset.range 10, nuc k 3 * ext1 i (ell k) ((nuc k 0 * x + nuc k 1 * y + nuc k 2 * z) * 1e-3) ((|nuc k 0| * a + |nuc k 1| * b + |nuc k 2| * c) * 1e-3))
    --> _✝ : ¬4 * a < c;  _ : a < b;  B : oke m i x (y - b / 2) z a (b / 2) c = 1
    --> h : oke m i x (y + b / 2) z a (b / 2) c = 1
    · exact (s Y).elim (ih _ _ _ _ _ _ B X · Z) (ih _ _ _ _ _ _ h X · Z)
    --> A : ¬(me x a x a + me y b y b + me z c z c < |1 - (x * x + y * y + z * z)| ∨ cEm i + cEe i - par 1 ≤ ∑ k ∈ Finset.range 10, nuc k 3 * ext1 i (ell k) ((nuc k 0 * x + nuc k 1 * y + nuc k 2 * z) * 1e-3) ((|nuc k 0| * a + |nuc k 1| * b + |nuc k 2| * c) * 1e-3))
    --> _✝ : ¬4 * a < c;  _ : ¬a < b;  B : oke m i (x - a / 2) y z (a / 2) b c = 1
    --> h : oke m i (x + a / 2) y z (a / 2) b c = 1
    · exact (s X).elim (ih _ _ _ _ _ _ B · Y Z) (ih _ _ _ _ _ _ h · Y Z)
lemma nucs (F : Facts) (b : Fin 10) : ZB b = nuc b 3 ∧ (∀ k : Fin 3, (RB b - pO) k = nuc b k * 0.001) ∧ ‖RB b - pO‖ = ell b ∧ 2.640625 < ell b := by
  obtain ⟨-, -, -, -, -, -, -, -, -, -, -, -, -, -, -, -, -, h, l, -⟩ := F
  --> l : ∀ b < 10, 2.640625 < ell b
  have a : ZB b = nuc b 3 ∧ ∀ k : Fin 3, (RB b - pO) k = nuc b k * 0.001 := by
    fin_cases b <;> simp [Fin.forall_fin_succ, ZB, RB, pO, h] <;> norm_num
  refine ⟨a.1, a.2, ?_, l b b.2⟩
  --> ⊢ ‖RB b - pO‖ = ell ↑b
  rw [← Real.sqrt_sq (norm_nonneg _), nsq, a.2, a.2, a.2]; /-> ⊢ √((nuc ↑b ↑0 * 1e-3) ^ 2 + (nuc ↑b ↑1 * 1e-3) ^ 2 + (nuc ↑b ↑2 * 1e-3) ^ 2) = ell ↑b -/ rfl
lemma extv (F : Facts) {r : ℝ} (r0 : 0 < r) (n : Sp) : sp 2 1 r - par 1 ≤ ∑ b, ZB b * ex1 (sp 0 3) (sp 1 3) (r • n.1) (RB b - pO) := by
  have N := nucs F
  --> N : ∀ (b : Fin 10), ZB b = nuc (↑b) 3 ∧ (∀ (k : Fin 3), (RB b - pO).ofLp k = nuc ↑b ↑k * 1e-3) ∧ ‖RB b - pO‖ = ell ↑b ∧ 2.640625 < ell ↑b
  obtain ⟨z1, z2, -, -, -, ⟨-, p1, -⟩, -, ⟨c0, cR, cm⟩, -, -, -, -, -, -, -, -, -, -, -, h, -⟩ := F
  --> z1 : ∀ q < 2, ∀ k < sz q, kn q k ≤ 2.640625 ^ 2;  z2 : ∀ k < sz 2, kn 2 k ≤ 2.640625;  p1 : 0 ≤ par 1
  --> c0 : rc 0 = 0;  cR : rc (nc + 1) = 2.640625;  cm : ∀ i < nc + 1, rc i < rc (i + 1)
  --> h : ∀ i < nc + 1, oke 60 i 0 0 0 1 1 1 = 1
  rcases lt_or_ge 2.640625 r with rR | rR
  --> rR : 2.640625 < r
  · have z q hq := spz (z1 q hq) (x := r^2) (by gcongr) 3
    --> z : ∀ q < 2, sp q 3 (r ^ 2) = 0
    simp [ex1, FF, dc, nrm r0, z, spz z2 rR.le, p1]
  --> rR : r ≤ 2.640625
  obtain ⟨i, hi, hr⟩ := cell nc (c0.trans_le r0.le) (rR.trans cR.ge)
  --> i : ℕ;  hi : i < nc + 1;  hr : r ∈ Icc (rc i) (rc (i + 1))
  have mono : MonotoneOn rc (Iic (nc+1)) := (strictMonoOn_Iic_of_lt_succ cm).monotoneOn
  have b1 k : Bl (n.1 k) 0 1 := ⟨by simpa using PiLp.norm_apply_le n.1 k⟩
  refine okes n (fun x y z a b c X Y Z H => ?_) _ _ _ _ _ _ _ (h i hi) (b1 0) (b1 1) (b1 2)
  --> x y z a b c : ℝ;  X : Bl ((↑n).ofLp 0) x a;  Y : Bl ((↑n).ofLp 1) y b;  Z : Bl ((↑n).ofLp 2) z c
  --> H : cEm i + cEe i - par 1 ≤ ∑ k ∈ Finset.range 10, nuc k 3 * ext1 i (ell k) ((nuc k 0 * x + nuc k 1 * y + nuc k 2 * z) * 1e-3) ((|nuc k 0| * a + |nuc k 1| * b + |nuc k 2| * c) * 1e-3)
  refine (sub_le_sub_right (bcE hr).hi _).trans (H.trans ?_)
  --> ⊢ ∑ k ∈ Finset.range 10, nuc k 3 * ext1 i (ell k) ((nuc k 0 * x + nuc k 1 * y + nuc k 2 * z) * 1e-3) ((|nuc k 0| * a + |nuc k 1| * b + |nuc k 2| * c) * 1e-3) ≤ …
  rw [Finset.sum_range]; refine Finset.sum_le_sum fun k _ => ?_
  --> k : Fin 10;  x✝ : k ∈ Finset.univ
  --> ⊢ nuc (↑k) 3 * ext1 i (ell ↑k) ((nuc (↑k) 0 * x + nuc (↑k) 1 * y + nuc (↑k) 2 * z) * 1e-3) ((|nuc (↑k) 0| * a + |nuc (↑k) 1| * b + |nuc (↑k) 2| * c) * 1e-3) ≤ ZB k * ex1 (sp 0 3) (sp 1 3) (r • ↑n) (RB k - pO)
  obtain ⟨n1, n2, n3, n4⟩ := N k
  --> n1 : ZB k = nuc (↑k) 3;  n2 : ∀ (k_1 : Fin 3), (RB k - pO).ofLp k_1 = nuc ↑k ↑k_1 * 1e-3
  --> n3 : ‖RB k - pO‖ = ell ↑k;  n4 : 2.640625 < ell ↑k
  rw [← n1]; refine mul_le_mul_of_nonneg_left ?_ (ZNb (some k)).1
  --> ⊢ ext1 i (ell ↑k) ((nuc (↑k) 0 * x + nuc (↑k) 1 * y + nuc (↑k) 2 * z) * 1e-3) ((|nuc (↑k) 0| * a + |nuc (↑k) 1| * b + |nuc (↑k) 2| * c) * 1e-3) ≤ ex1 (sp 0 3) (sp 1 3) (r • ↑n) (RB k - pO)
  generalize RB k - pO = p at *
  --> p : Space;  n2 : ∀ (k_1 : Fin 3), p.ofLp k_1 = nuc ↑k ↑k_1 * 1e-3;  n3 : ‖p‖ = ell ↑k
  --> ⊢ … ≤ ex1 (sp 0 3) (sp 1 3) (r • ↑n) p
  refine (ext1s (t := inner ℝ n.1 p) (D := ‖r • n.1 - p‖) hr (c0.ge.trans (mono (Nat.zero_le _) hi.le (Nat.zero_le _)))
    (((mono (show i+1 ≤ nc+1 from hi) (le_refl (nc+1)) hi).trans cR.le).trans_lt n4) ?_ (by simpa [n3] using real_inner_le_norm n.1 p) ?_).trans_eq ?_
  --> ⊢ Bl (inner ℝ (↑n) p) … …
  · convert ((((Bl.c (nuc k 0)).mul X).add ((Bl.c (nuc k 1)).mul Y)).add ((Bl.c (nuc k 2)).mul Z)).mul (.c 0.001) using 1
    --> ⊢ inner ℝ (↑n) p = (nuc (↑k) 0 * (↑n).ofLp 0 + nuc (↑k) 1 * (↑n).ofLp 1 + nuc (↑k) 2 * (↑n).ofLp 2) * 1e-3
    · simp [inn3, n2]; /-> ⊢ (↑n).ofLp 0 * (nuc (↑k) 0 * 1e-3) + (↑n).ofLp 1 * (nuc (↑k) 1 * 1e-3) + (↑n).ofLp 2 * (nuc (↑k) 2 * 1e-3) = … -/ ring
    --> ⊢ … * 1e-3 = me (nuc (↑k) 0 * x + nuc (↑k) 1 * y + nuc (↑k) 2 * z) (me (nuc (↑k) 0) 0 x a + me (nuc (↑k) 1) 0 y b + me (nuc (↑k) 2) 0 z c) 1e-3 0
    · norm_num [me]
  --> ⊢ ‖r • ↑n - p‖ = √((ell ↑k - r) ^ 2 + 2 * r * (ell ↑k - inner ℝ (↑n) p))
  · rw [← Real.sqrt_sq (norm_nonneg _), norm_sub_sq_real, nrm r0, n3, real_inner_smul_left]; congr 1; /-> ⊢ r ^ 2 - 2 * (r * inner ℝ (↑n) p) + ell ↑k ^ 2 = (ell ↑k - r) ^ 2 + 2 * r * (ell ↑k - inner ℝ (↑n) p) -/ ring
  --> ⊢ (ff r * (inner ℝ (↑n) p - r) * (1 / ‖r • ↑n - p‖ * (1 / ‖r • ↑n - p‖)) - sp 1 3 (r ^ 2)) * (1 / ‖r • ↑n - p‖) = ex1 (sp 0 3) (sp 1 3) (r • ↑n) p
  · simp only [ex1, dc, FF, ff, nrm r0, inner_sub_left, real_inner_smul_left, inner_smul_right, real_inner_self_eq_norm_sq, norm_eq_of_mem_sphere, real_inner_comm n.1 p]; /-> ⊢ (r * sp 0 3 (r ^ 2) * (inner ℝ (↑n) p - r) * … - sp 1 3 (r ^ 2)) * (1 / ‖r • ↑n - p‖) = -(sp 1 3 (r ^ 2) * ‖r • ↑n - p‖⁻¹ + -(-sp 0 3 (r ^ 2) * (r * (r * 1 ^ 2 - inner ℝ (↑n) p))) * ‖r • ↑n - p‖⁻¹ ^ 3) -/ ring
theorem bounds (F : Facts) : 0 ≤ quantity ∧ quantity ≤ 0.0000159957 := by
  obtain ⟨z1, z2, z3, z4, -, ⟨p0, -⟩, ⟨r0, rR, rm⟩, ⟨c0, cR, -⟩, al, -, -, -, -, nb0, ⟨κ0, fin⟩, ho, -⟩ := id F
  --> z1 : ∀ q < 2, ∀ k < sz q, kn q k ≤ 2.640625 ^ 2;  z2 : ∀ k < sz 2, kn 2 k ≤ 2.640625
  --> z3 : ∀ q < no, ∀ k < sz (3 + q), kn (3 + q) k ≤ 2.640625
  --> z4 : ∀ l < 4, ∀ q < rank l, ∀ k < sz (20 + 4 * q + l), kn (20 + 4 * q + l) k ≤ 2.640625
  --> p0 : 0 ≤ par 0;  r0 : rf 0 = 0;  rR : rf (nf + 1) = 2.640625;  rm : ∀ i < nf + 1, rf i < rf (i + 1)
  --> c0 : rc 0 = 0;  cR : rc (nc + 1) = 2.640625;  al : ∀ i < nf + 1, 0 ≤ fAlm i - fAle i
  --> nb0 : ∀ k < no, 0 < nb k;  κ0 : 0 < par 3
  --> fin : (cst + 2 * ∑ k ∈ Finset.range no, nb k) / par 3 < 159957e-10
  --> ho : ∀ i < nc + 1, 0 < cG3m i - cG3e i + 1e-6 ∧ |cFm i| + cFe i ≤ (cG3m i - cG3e i + 1e-6) * (2.640625 - rc (i + 1))
  have p1 : 0 < rf 1 := r0 ▸ rm 0 (by omega)
  have z {s : ℝ} (h : 2.640625 < s) q hq := spz (z1 q hq) (x := s^2) (by gcongr)
  --> z : ∀ {s : ℝ}, 2.640625 < s → ∀ q < 2, ∀ (k : ℕ), sp q k (s ^ 2) = 0
  let χ k r := orb k r / max r (rf 1)
  have eχ k r : r * χ k r = orb k r := by
    rcases le_total r (rf 1) with h | h
    --> h : r ≤ rf 1
    · simp [χ, orb, h]
    --> h : rf 1 ≤ r
    · simp only [χ, max_eq_left h]; /-> ⊢ r * (orb k r / r) = orb k r -/ exact mul_div_cancel₀ _ (p1.trans_le h).ne'
  have hχ k r : r^2 * χ k r = r * orb k r := by rw [← eχ]; /-> ⊢ r ^ 2 * χ k r = r * (r * χ k r) -/ ring
  refine abstr (P := sp 0 3) (G := sp 1 3) (h' := hd) (cw := cwf) (χ := χ) (b := nb) (m := no) (R := 2.640625) (c0 := cst) (α := alf) (by norm_num) κ0 (by norm_num) (spd3 0) (by fun_prop)
    (contDiff_one_iff_deriv.2 ⟨fun s => (spd3 1 s).differentiableAt, by rw [deriv_eq (spd3 1)]; /-> ⊢ Continuous fun x => -3 * sp 1 2 x -/ fun_prop⟩)
    (fun s => ((((spd3 0 s).const_mul 3).add (((hasDerivAt_id s).const_mul 2).mul ((spd2 0 s).const_mul (-3)))).add (spd3 1 s)).congr_deriv (by simp [hd]; /-> s : ℝ  ⊢ -(3 * (3 * sp 0 2 s)) + (-(2 * (3 * sp 0 2 s)) + 2 * s * (3 * (2 * sp 0 1 s))) + -(3 * sp 1 2 s) = 12 * s * sp 0 1 s - 15 * sp 0 2 s - 3 * sp 1 2 s -/ ring))
    hdc cwfc (fun k => (orbc k).div (by fun_prop) fun r => (lt_max_of_lt_right p1).ne') (fun r h => ?_) (fun k hk r h => by simp [χ, orb, spz (z3 k hk) h.le]) ?_ (fun y => ?_) (fun _ => rfl) (fun r h => ?_)
    (by simpa [mo, Af] using radial F two_pos hχ) (by simpa [mo, Af] using radial F one_lt_two hχ) (fun k hk => ⟨nb0 k hk, ?_⟩) (fun y y0 ne => ?_) ((div_lt_iff₀' κ0).1 fin)
  --> r : ℝ;  h : 2.640625 < r
  --> ⊢ sp 0 3 (r ^ 2) = 0 ∧ -3 * sp 0 2 (r ^ 2) = 0 ∧ sp 1 3 (r ^ 2) = 0 ∧ hd (r ^ 2) = 0 ∧ 0 ≤ cwf r
  · have W : mf r = 0 := Finset.sum_eq_zero fun l hl => Finset.sum_eq_zero fun k hk => by simp [spz (z4 l (Finset.mem_range.1 hl) k (Finset.mem_range.1 hk)) h.le]
    have S : sS r = 0 := by rw [sS, max_eq_right (by linarith only [h])]; /-> ⊢ 4 / 571e-7 ^ 3 * (0 * 0 * (1142e-7 + r)) = 0 -/ simp
    simp [hd, cwf, z h, W, S, spz z2 h.le]; /-> ⊢ 0 ≤ r * par 0 -/ exact mul_nonneg (by linarith only [h]) p0
  --> ⊢ ∀ (n : Nu), FF (sp 0 3) (RN n - pO) = 0
  · rintro (_ | b)
    --> ⊢ FF (sp 0 3) (RN none - pO) = 0
    · simp [FF, RN]
    --> b : Fin 10  ⊢ FF (sp 0 3) (RN (some b) - pO) = 0
    · obtain ⟨-, -, a, c⟩ := nucs F b; /-> a : ‖RB b - pO‖ = ell ↑b;  c : 2.640625 < ell ↑b -/ simp [FF, RN, a, z c]
  --> y : Space  ⊢ 0 < sp 1 3 (‖y‖ ^ 2) + 1e-6
  · rcases lt_or_ge 2.640625 ‖y‖ with h | h
    --> h : 2.640625 < ‖y‖
    · rw [z h 1 one_lt_two]; /-> ⊢ 0 < 0 + 1e-6 -/ norm_num
    --> h : ‖y‖ ≤ 2.640625
    obtain ⟨i, hi, hr⟩ := cell nc (c0.trans_le (norm_nonneg y)) (h.trans cR.ge)
    --> i : ℕ;  hi : i < nc + 1;  hr : ‖y‖ ∈ Icc (rc i) (rc (i + 1))
    linarith only [(ho i hi).1, (bcG3 hr).lo]
  --> r : ℝ;  h : r ∈ Ioc 0 2.640625  ⊢ 0 ≤ alf r
  · obtain ⟨i, hi, hr⟩ := cell nf (r0.trans_le h.1.le) (h.2.trans rR.ge)
    --> i : ℕ;  hi : i < nf + 1;  hr : r ∈ Icc (rf i) (rf (i + 1))
    exact (al i hi).trans (bfAl hr).lo
  --> k : ℕ;  hk : k < no  ⊢ ∫ (r : ℝ) in 0..2.640625, r ^ 2 * χ k r * χ k r ≤ nb k
  · have e r : r^2 * χ k r * χ k r = |orb k r|^2 := by rw [sq_abs, ← eχ]; /-> ⊢ r ^ 2 * χ k r * χ k r = (r * χ k r) ^ 2 -/ ring
    have c : Continuous fun r => |orb k r|^2 := by fun_prop
    have := intervalIntegral.sum_integral_adjacent_intervals (μ := volume) (a := rf) (n := nf+1) fun _ _ => c.intervalIntegrable _ _
    --> this : ∑ k_1 ∈ Finset.range (nf + 1), ∫ (x : ℝ) in rf k_1..rf (k_1 + 1), |orb k x| ^ 2 = ∫ (x : ℝ) in rf 0..rf (nf + 1), |orb k x| ^ 2
    rw [r0, rR] at this
    --> this : … = ∫ (x : ℝ) in 0..2.640625, |orb k x| ^ 2
    simp only [e, ← this]
    --> ⊢ ∑ k_1 ∈ Finset.range (nf + 1), ∫ (r : ℝ) in rf k_1..rf (k_1 + 1), |orb k r| ^ 2 ≤ nb k
    refine Finset.sum_le_sum fun i hi => ?_
    --> i : ℕ;  hi : i ∈ Finset.range (nf + 1)
    --> ⊢ ∫ (r : ℝ) in rf i..rf (i + 1), |orb k r| ^ 2 ≤ (rf (i + 1) - rf i) * (|fOm i k| + fOe i k) ^ 2
    exact (intervalIntegral.integral_mono_on (rm i (Finset.mem_range.1 hi)).le (c.intervalIntegrable _ _) intervalIntegrable_const fun r hr => pow_le_pow_left₀ (abs_nonneg _) (bfO hr k).ab 2).trans_eq (intervalIntegral.integral_const _)
  --> y : XX;  y0 : ∀ (i : Fin 34), y i ≠ 0;  ne : ∀ (i j : Fin 34), i ≠ j → y i ≠ y j
  --> ⊢ ∑ i, (cwf ‖y i‖ * ‖y i‖⁻¹ + 4624e-6) + par 3 * ∑ i, sS ‖y i‖ * ‖y i‖⁻¹ - cst ≤ (∑ i, ∑ j, kern (sp 0 3) (sp 1 3) (y i) (y j)) / 2 + ∑ i, ∑ n, ZN n * ex1 (sp 0 3) (sp 1 3) (y i) (RN n - pO)
  have e i : ∃ r > (0:ℝ), ∃ n : Sp, y i = r • n.1 :=
    ⟨‖y i‖, norm_pos_iff.2 (y0 i), ⟨‖y i‖⁻¹ • y i, by simp [norm_smul, y0 i]⟩, by simp [smul_smul, y0 i]⟩
  choose r rp n e using e
  --> r : Fin 34 → ℝ;  rp : ∀ (i : Fin 34), r i > 0;  n : Fin 34 → ↑Sp
  --> e : ∀ (i : Fin 34), y i = r i • ↑(n i)
  simp only [e, nrm (rp _)] at ne ⊢
  --> ne : ∀ (i j : Fin 34), i ≠ j → r i • ↑(n i) ≠ r j • ↑(n j)
  --> ⊢ ∑ x, (cwf (r x) * (r x)⁻¹ + 4624e-6) + par 3 * ∑ x, sS (r x) * (r x)⁻¹ - cst ≤ (∑ x, ∑ x_1, kern (sp 0 3) (sp 1 3) (r x • ↑(n x)) (r x_1 • ↑(n x_1))) / 2 + ∑ x, ∑ x_1, ZN x_1 * ex1 (sp 0 3) (sp 1 3) (r x • ↑(n x)) (RN x_1 - pO)
  have A := pairsum F rp n ne
  --> A : 2 * ∑ i, mf (r i) - ∑ l ∈ Finset.range 4, ∑ k ∈ Finset.range (rank l), lam l k ^ 2 - 1156 * par 2 ≤ ∑ i, ∑ j, kern (sp 0 3) (sp 1 3) (r i • ↑(n i)) (r j • ↑(n j))
  have b i : (cwf (r i) * (r i)⁻¹ + 0.004624) + par 3 * (sS (r i) * (r i)⁻¹) ≤ mf (r i) + (par 0 + par 1 + 0.004624) + ∑ b, ZN b * ex1 (sp 0 3) (sp 1 3) (r i • (n i).1) (RN b - pO) := by
    have p := rp i
    --> p : r i > 0
    rw [Fintype.sum_option]; simp only [ZN, RN, Option.elim_none, Option.elim_some]
    --> ⊢ … ≤ … + (8 * ex1 (sp 0 3) (sp 1 3) (r i • ↑(n i)) (pO - pO) + ∑ i_1, ZB i_1 * ex1 (sp 0 3) (sp 1 3) (r i • ↑(n i)) (RB i_1 - pO))
    grw [← extv F p (n i)]
    --> ⊢ … ≤ … + (… + (sp 2 1 (r i) - par 1))
    simp only [cwf, ex1, dc, FF, sub_self, sub_zero, nrm p, real_inner_smul_left, inner_smul_right, real_inner_self_eq_norm_sq, norm_eq_of_mem_sphere]
    --> ⊢ (r i * (sp 2 1 (r i) + mf (r i) + par 0) - 8 * (sp 1 3 (r i ^ 2) + sp 0 3 (r i ^ 2)) - par 3 * sS (r i)) * (r i)⁻¹ + 4624e-6 + par 3 * (sS (r i) * (r i)⁻¹) ≤ … + (8 * -(sp 1 3 (r i ^ 2) * (r i)⁻¹ + -(-sp 0 3 (r i ^ 2) * (r i * (r i * 1 ^ 2))) * (r i)⁻¹ ^ 3) + (sp 2 1 (r i) - par 1))
    apply le_of_eq; field_simp; /-> ⊢ … - par 3 * sS (r i) + r i * 4624e-6 + par 3 * sS (r i) = r i * (mf (r i) + (par 0 + par 1 + 4624e-6)) + (-(8 * (sp 1 3 (r i ^ 2) + sp 0 3 (r i ^ 2))) + r i * (sp 2 1 (r i) - par 1)) -/ ring
  have B := Finset.sum_le_sum (s := .univ) fun i _ => b i
  --> B : ∑ i, (cwf (r i) * (r i)⁻¹ + 4624e-6 + par 3 * (sS (r i) * (r i)⁻¹)) ≤ ∑ i, (mf (r i) + (par 0 + par 1 + 4624e-6) + ∑ b, ZN b * ex1 (sp 0 3) (sp 1 3) (r i • ↑(n i)) (RN b - pO))
  simp only [cst, Finset.sum_add_distrib, ← Finset.mul_sum, Finset.sum_const, Finset.card_fin, nsmul_eq_mul] at B ⊢
  --> B : ∑ x, cwf (r x) * (r x)⁻¹ + ↑34 * 4624e-6 + par 3 * ∑ i, sS (r i) * (r i)⁻¹ ≤ ∑ x, mf (r x) + (↑34 * par 0 + ↑34 * par 1 + ↑34 * 4624e-6) + ∑ x, ∑ b, ZN b * ex1 (sp 0 3) (sp 1 3) (r x • ↑(n x)) (RN b - pO)
  --> ⊢ ∑ x, cwf (r x) * (r x)⁻¹ + ↑34 * 4624e-6 + par 3 * ∑ x, sS (r x) * (r x)⁻¹ - (34 * (par 0 + par 1 + 4624e-6) + 578 * par 2 + (∑ l ∈ Finset.range 4, ∑ k ∈ Finset.range (rank l), lam l k ^ 2) / 2) ≤ …
  push_cast at B ⊢; /-> B : ∑ x, cwf (r x) * (r x)⁻¹ + 34 * 4624e-6 + par 3 * ∑ i, sS (r i) * (r i)⁻¹ ≤ ∑ x, mf (r x) + (34 * par 0 + 34 * par 1 + 34 * 4624e-6) + …  ⊢ ∑ x, cwf (r x) * (r x)⁻¹ + 34 * 4624e-6 + par 3 * ∑ x, sS (r x) * (r x)⁻¹ - … ≤ … -/ linarith only [A, B]
end
theorem main : Facts → Claim (0) ∧ ¬Claim (0.000015995700001) := by
  intro F
  --> F : Facts
  obtain ⟨a, b⟩ := bounds F
  --> a : 0 ≤ quantity;  b : quantity ≤ 159957e-10
  exact ⟨a, not_le.2 (b.trans_lt (by norm_num))⟩
```
